# AlLiHO⁺: spin gap: bounds proved in Lean

## Problem

I want rigorous lower and upper bounds on a spin gap, in hartree, of the ion AlLiHO⁺ (SMILES [Li][O][AlH+]). It is the lowest energy among states with total spin 1, minus the lowest among states with total spin 0. The Hamiltonian is the nonrelativistic Coulomb one, with fixed point nuclei, and the energy includes their repulsion. The Lean file below gives their positions in bohr.

## Result

The exact value is between -7.005 and 7.159.

## The claim in Lean 4

```lean
import Mathlib

open MeasureTheory

abbrev Space := EuclideanSpace ℝ (Fin 3)

/-- `N` quantum particles: their masses, their potential energy, and a condition on their wave function. -/
structure Particles (N : ℕ) where
  mass : Fin N → ℝ
  potential : (Fin N → Space) → ℝ
  Allowed : ((Fin N → Space) → ℝ) → Prop

def Particles.IsState {N : ℕ} (S : Particles N) (ψ : (Fin N → Space) → ℝ) : Prop :=
  ContDiff ℝ (⊤ : ℕ∞) ψ ∧ HasCompactSupport ψ ∧ S.Allowed ψ ∧ ∫ x, ψ x ^ 2 = 1

noncomputable def kinetic {N : ℕ} (mass : Fin N → ℝ) (ψ : (Fin N → Space) → ℝ)
    (x : Fin N → Space) : ℝ :=
  ∑ i, ∑ k, fderiv ℝ ψ x (Pi.single i (EuclideanSpace.single k 1)) ^ 2 / (2 * mass i)

noncomputable def Particles.energy {N : ℕ} (S : Particles N) (ψ : (Fin N → Space) → ℝ) : ℝ :=
  ∫ x, (kinetic S.mass ψ x + S.potential x * ψ x ^ 2)

noncomputable def Particles.groundEnergy {N : ℕ} (S : Particles N) : ℝ :=
  sInf (S.energy '' {ψ | S.IsState ψ})

/-- The Pauli principle for electrons, of which the first `up` have spin up and the rest spin down. -/
def Pauli {N : ℕ} (up : ℕ) (ψ : (Fin N → Space) → ℝ) : Prop :=
  ∀ i j : Fin N, i ≠ j → (i.val < up ↔ j.val < up) → ∀ x, ψ (x ∘ Equiv.swap i j) = -ψ x

/-- The Coulomb energy of electrons at `x`, among nuclei given as (charge, position). -/
noncomputable def coulomb {N : ℕ} (nuclei : List (ℝ × Space)) (x : Fin N → Space) : ℝ :=
  ∑ i, ((∑ j ∈ Finset.Iio i, 1 / ‖x i - x j‖) - (nuclei.map fun n => n.1 / ‖x i - n.2‖).sum)

/-- The Coulomb repulsion of the nuclei, with each pair counted once. -/
noncomputable def nuclearRepulsion : List (ℝ × Space) → ℝ
  | [] => 0
  | n :: rest => (rest.map fun m => n.1 * m.1 / ‖n.2 - m.2‖).sum + nuclearRepulsion rest

/-- `N` electrons, `up` of them with spin up, among fixed nuclei. -/
noncomputable def molecule (N up : ℕ) (nuclei : List (ℝ × Space)) : Particles N where
  mass _ := 1
  potential x := coulomb nuclei x + nuclearRepulsion nuclei
  Allowed := Pauli up

/-- The same particles, with a further condition on their wave function. -/
def Particles.restrict {N : ℕ} (S : Particles N) (P : ((Fin N → Space) → ℝ) → Prop) : Particles N :=
  { S with Allowed := fun ψ => S.Allowed ψ ∧ P ψ }

/-- The same particles, with `V` added to their potential energy. -/
def Particles.perturb {N : ℕ} (S : Particles N) (V : (Fin N → Space) → ℝ) : Particles N :=
  { S with potential := fun x => S.potential x + V x }

/-- The energy levels, by the min-max principle. They are counted from 0, with multiplicity. -/
noncomputable def Particles.level {N : ℕ} (S : Particles N) (k : ℕ) : ℝ :=
  sInf {E | ∃ ψ : Fin (k + 1) → (Fin N → Space) → ℝ, ∀ c : Fin (k + 1) → ℝ, ∑ a, c a ^ 2 = 1 →
    S.IsState (∑ a, c a • ψ a) ∧ S.energy (∑ a, c a • ψ a) ≤ E}

noncomputable def mean {N : ℕ} (f ψ : (Fin N → Space) → ℝ) : ℝ :=
  ∫ x, f x * ψ x ^ 2

/-- The value of `A` in the ground state, or its least value if there are several: the lower limit of
`A ψ` as the energy of `ψ` tends to the lowest. -/
noncomputable def Particles.groundValue {N : ℕ} (S : Particles N) (A : ((Fin N → Space) → ℝ) → ℝ) : ℝ :=
  sSup {a | ∃ ε > 0, ∀ ψ, S.IsState ψ → S.energy ψ ≤ S.groundEnergy + ε → a ≤ A ψ}

/-- Fock's condition that the spin can't be raised. With `Pauli up`, it makes the total spin exactly `up - N / 2`. -/
def PureSpin {N : ℕ} (up : ℕ) (ψ : (Fin N → Space) → ℝ) : Prop :=
  ∀ j : Fin N, up ≤ j.val → ∀ x, ψ x = ∑ i : Fin N with i.val < up, ψ (x ∘ Equiv.swap i j)

noncomputable def nuclei : List (ℝ × Space) :=
  [(3, !₂[0, 0, -4.72]), (8, !₂[0, 0, -1.442]), (13, !₂[0, 0, 1.626]),
   (1, !₂[0, 0, 4.554])]

noncomputable def reference : Particles 24 :=
  (molecule 24 12 nuclei).restrict fun ψ =>
    PureSpin 12 ψ

noncomputable def states : Particles 24 :=
  (molecule 24 13 nuclei).restrict fun ψ =>
    PureSpin 13 ψ

noncomputable def quantity : ℝ :=
  states.groundEnergy - reference.groundEnergy

def Claim (bound : ℝ) : Prop :=
  bound ≤ quantity
```

## Numerical facts

These assertions were checked in ball arithmetic. The proof assumes them, as the proposition `Facts` about exact real numbers, with their definitions in the namespace `Numerics`. A body of `...` stands for an array in the certificate.

```python
# Finite facts for the spin gap bounds. Their meaning is proved in Solution.lean.
bits=120
def dim(i:Nat)->Nat: ...
def par(i:Nat)->Real: ...
nP=dim(0)   # orbitals that carry the short-range repulsion
nB=dim(1)   # one-body basis, which starts with them
nH=dim(2)   # basis of the trial determinants, stored after it
nS=dim(3)
nK=dim(4)
nC=dim(5)
nO=dim(6)
nR=dim(7)
nF=nP+nO+nC
nU=10*40
def two(i:Nat,j:Nat)->Real:
    return 1 if i==j else 2
def tri(i:Nat,j:Nat)->Nat:
    return max(i,j)*(max(i,j)+1)//2+min(i,j)
def pa(i:Nat)->Nat: ...
def pb(i:Nat)->Nat: ...
assert all(pa(tri(i,j))==i and pb(tri(i,j))==j for i in range(4000) for j in range(i+1))

# ---- Sums of Gaussians that bracket 1/r
def gn(l:Nat)->Nat: ...
def gw(l:Nat,t:Nat)->Real: ...
def ga(l:Nat,t:Nat)->Real: ...
def gc(l:Nat)->Real: ...
def gd(l:Nat)->Real: ...
assert all(0<=ga(l,t) for l in range(13) for t in range(gn(l)))
@table(nR+2)
def rp(i:Nat)->Real:
    x=2*i/nR-1
    return 0 if i==0 else exp(4*x-0.6+(par(20)*x+par(21))*x**14)
def iv(i:Nat)->Real:
    return 1/rp(i+1) if i<nR else 0
def LO(l:Nat,i:Nat,s:Real)->Real:
    a=rp(i)**2
    b=rp(i+1)**2
    return sum(s*gw(l,t)*(exp(-ga(l,t)*a) if s*gw(l,t)<0 else (exp(-ga(l,t)*b) if i<nR or ga(l,t)==0 else 0)) for t in range(gn(l)))
def rup(l:Nat,i:Nat)->Real:
    v=LO(l,i,1)+gc(l)
    return min(v,rp(i)*v+gd(l)*iv(i)-1)
assert all(0<=gd(l) and 0<=rup(l,i) for l in range(4) for i in range(nR+1))
assert all(0<=iv(i)+LO(10,i,-1)+gc(10) and 0.000001<=LO(11,i,1) and 1<=LO(11,i,1)*(iv(i)+LO(12,i,-1)+gc(12)) for i in range(nR+1))

# ---- The mean field: lists 0-3 are the nuclei, 4-9 are screening charges
def ZN(A:Nat)->Real:
    return 3 if A==0 else (8 if A==1 else (13 if A==2 else 1))
def RN(A:Nat)->Real:
    return -4.72 if A==0 else (-1.442 if A==1 else (1.626 if A==2 else 4.554))
def srz(t:Nat)->Real: ...
def vol(p:Real)->Real:
    return sqrt(pi/p)**3
def ovl(a:Real,b:Real,d:Real)->Real:
    return vol(a+b)*exp(-(a*b/(a+b))*d)
def uw2(l:Nat,t:Nat)->Real:
    return -ZN(l)*gw(l,t) if l<4 else gw(12,l-4)/vol(4*ga(12,l-4))*gw(l,t)*vol(2*ga(12,l-4)+ga(l,t))
def ua2(l:Nat,t:Nat)->Real:
    return ga(l,t) if l<4 else 2*ga(12,l-4)*ga(l,t)/(2*ga(12,l-4)+ga(l,t))
def uc2(l:Nat,t:Nat)->Real:
    return RN(l) if l<4 else srz(t)
@table(nU)
def uw(t:Nat)->Real:
    return uw2(t//40,t%40) if t%40<gn(t//40) else 0
@table(nU)
def ua(t:Nat)->Real:
    return ua2(t//40,t%40)
@table(nU)
def uc(t:Nat)->Real:
    return uc2(t//40,t%40)
assert gn(12)==6 and all(gn(l)<=40 for l in range(10)) and all(0<ua(t) for t in range(nU)) and all(0<ga(12,k) and 0<gw(12,k) and all(0<ga(4+k,t) for t in range(gn(4+k))) for k in range(6))
def ons(k:Nat)->Real:
    return gw(12,k)*(12+sum(gw(4+k,s)*gw(4+k,t)*ovl(ga(4+k,s),ga(4+k,t),(srz(s)-srz(t))**2) for s in range(gn(4+k)) for t in range(gn(4+k)))/vol(4*ga(12,k))/2)
tk=1/2-4*sum(ZN(A)*gd(A) for A in range(4))

# ---- One-electron integrals
def sa(s:Nat)->Real: ...
def sc(s:Nat)->Real: ...
def sdeg(s:Nat)->Nat: ...
def shl(i:Nat)->Nat: ...
def pw(i:Nat,d:Nat)->Nat: ...
assert all(0<sa(shl(i)) for i in range(nB+nH)) and nP<=nB
def mgo(n:Nat,k:Nat,d:Real,v:Real,a:Real,b:Real)->Real:
    return b if n==0 else mgo(n-1,k+1,d,v,b,d*b+k*v*a)
def mom(n:Nat,d:Real,v:Real)->Real:
    return 1 if n==0 else mgo(n-1,1,d,v,1,d)
@table(40)
def df(n:Nat)->Real:
    return 1 if n==0 else (2*n-1)*df(n-1)
def prim(p:Real,c:Real,o:Real,b:Real,e:Real,m:Nat,n:Nat)->Real:
    q=1/(p+b)
    x=e-c
    y=b*q*x
    return q**(m+1)*sqrt(q)*exp(-p*x*y)*(1 if n==0 else mom(n,o+y,q/2))
@table(nU,nU)
def vw(t:Nat,u:Nat)->Real:
    return two(t,u)*(uw(t)*uw(u))*exp(-(ua(t)*ua(u)/(ua(t)+ua(u)))*(uc(t)-uc(u))**2)
@table(nU,nU)
def vc(t:Nat,u:Nat)->Real:
    return (ua(t)*uc(t)+ua(u)*uc(u))/(ua(t)+ua(u))
def wsum(W:Nat,p:Real,c:Real,o:Real,m:Nat,n:Nat)->Real:
    return prim(p,c,o,0,0,m,n) if W==0 else (sum(uw(t)*prim(p,c,o,ua(t),uc(t),m,n) for t in range(nU)) if W==1 else (sum((0 if uw(t)==0 else sum((0 if uw(u)==0 else vw(t,u)*prim(p,c,o,ua(t)+ua(u),vc(t,u),m,n)) for u in range(t+1))) for t in range(nU)) if W==2 else sum(-ZN(A)*gw(10,t)*prim(p,c,o,ga(10,t),RN(A),m,n) for A in range(4) for t in range(gn(10)))))
def mdir(W:Nat,s:Nat,r:Nat,m:Nat,n:Nat)->Real:
    p=sa(s)+sa(r)
    c=(sa(s)*sc(s)+sa(r)*sc(r))/p
    return exp(-(sa(s)*sa(r)/p)*(sc(s)-sc(r))**2)*sqrt(pi)**3/2**m*wsum(W,p,c,c-sc(s),m,n)
@table(nS,nS,3,9,18)
def mtab(s:Nat,r:Nat,W:Nat,m:Nat,n:Nat)->Real:
    return mdir(W,s,r,m,n) if r<=s and 2*m+n+2*W<=sdeg(s)+sdeg(r)+4 else 0
def mget(W:Nat,s:Nat,r:Nat,m:Nat,n:Nat)->Real:
    return mtab(s,r,W,m,n) if (r<=s and 2*m+n+2*W<=sdeg(s)+sdeg(r)+4) and s<nS else mdir(W,s,r,m,n)
def hrr(W:Nat,s:Nat,r:Nat,m:Nat,n:Nat,l:Nat)->Real:
    return mget(W,s,r,m,n) if l==0 else hrr(W,s,r,m,n+1,l-1)+(sc(s)-sc(r))*hrr(W,s,r,m,n,l-1)
def el(W:Nat,s:Nat,r:Nat,a:Nat,b:Nat,n:Nat,l:Nat)->Real:
    return df(a//2)*df(b//2)*(hrr(W,s,r,a//2+b//2,n,l) if r<=s else hrr(W,r,s,a//2+b//2,l,n)) if a%2==0 and b%2==0 else 0
# Minus the second derivative of x^n exp(-a x^2) has three terms; minus the Laplacian has nine.
def dco(a:Real,n:Nat,e:Nat)->Real:
    return -real(n*(n-1)) if e==0 else (2*a*(2*n+1) if e==1 else -4*a**2)
def nx(t:Nat)->Nat:
    return 9 if t==1 else 1
@table(3,nB+nH,9)
def xco(t:Nat,i:Nat,e:Nat)->Real:
    return dco(sa(shl(i)),pw(i,e//3),e%3) if t==1 else 1
def xpw(t:Nat,i:Nat,e:Nat,d:Nat)->Nat:
    return pw(i,d)+2*(e%3)-2 if t==1 and d==e//3 else pw(i,d)
def ent(W:Nat,t:Nat,i:Nat,u:Nat,j:Nat)->Real:
    return sum(xco(t,i,e)*xco(u,j,f)*el(W,shl(i),shl(j),xpw(t,i,e,0)+xpw(u,j,f,0),xpw(t,i,e,1)+xpw(u,j,f,1),xpw(t,i,e,2),xpw(u,j,f,2)) for e in range(nx(t)) for f in range(nx(u)))
# Gram matrix of phi, -Laplacian phi and U phi
@table(nB,nB,3,3)
def Gh(i:Nat,j:Nat,t:Nat,u:Nat)->Real:
    return ent(t//2+u//2,t,i,u,j) if j<=i else 0
def Gr(i:Nat,t:Nat,j:Nat,u:Nat)->Real:
    return Gh(i,j,t,u) if j<=i else Gh(j,i,u,t)

# ---- Rough one-body bound: cover the wells by Gaussians, for the Gaussian Poincare inequality
def lat(k:Nat,d:Nat)->Real: ...
def kp(k:Nat)->Real: ...
def ka(k:Nat)->Real:
    return ua(k) if k<nU else lat(k,3)
def kc(k:Nat,d:Nat)->Real:
    return (uc(k) if d==2 else 0) if k<nU else lat(k,d)
@table(2,nK)
def kw(c:Nat,k:Nat)->Real:
    return -((uw(k) if k<nU else 0)+kp(k)) if c==0 else kp(k)/(2*ka(k))
def nv(d:Nat)->Nat: ...
def nf(d:Nat)->Nat: ...
def fp(d:Nat,e:Nat)->Real: ...
def fi(d:Nat,e:Nat)->Nat: ...
def fl(d:Nat,e:Nat)->Real: ...
def en(c:Nat,d:Nat,i:Nat,k:Nat)->Real: ...
def mix(c:Nat,d:Nat,e:Nat,k:Nat)->Real:
    return (1-fl(d,e))*en(c,d,fi(d,e),k)+fl(d,e)*en(c,d,fi(d,e)+1,k)
def glo(d:Nat,e:Nat,k:Nat)->Real:
    return exp(-ka(k)*max(kc(k,d)-fp(d,e-1),fp(d,e)-kc(k,d))**2) if 0<e and e<nf(d) else 0
def ghi(d:Nat,e:Nat,k:Nat)->Real:
    return exp(-ka(k)*max(0,max(fp(d,e-1)-kc(k,d) if 0<e else 0,kc(k,d)-fp(d,e) if e<nf(d) else 0))**2)
assert nU<=nK and all(0<ka(k) and 0<=kp(k) for k in range(nK))
assert all(0<=fl(d,e) and fl(d,e)<=1 and fi(d,e)+1<nv(d) for d in range(3) for e in range(nf(d)+1))
assert all(((0<=mix(c,d,e,k) and (mix(c,d,e,k)==0 or mix(c,d,e,k)<=glo(d,e,k))) if kw(c,k)<0 else ghi(d,e,k)<=mix(c,d,e,k)) for c in range(2) for d in range(3) for e in range(nf(d)+1) for k in range(nK))
def st(g:Nat)->Nat: ...
def nz(c:Nat,i:Nat,j:Nat)->Nat:
    @table(dim(8))
    def w(g:Nat)->Real:
        return sum(kw(c,st(g)+t)*en(c,0,i,st(g)+t)*en(c,1,j,st(g)+t) for t in range(st(g+1)-st(g)))
    return sum((0 if sum(w(g)*en(c,2,l,st(g)) for g in range(dim(8)))<=par(c) else 1) for l in range(nv(2)))
assert all(nz(c,i,j)==0 for c in range(2) for i in range(nv(0)) for j in range(nv(1))) and st(0)==0 and st(dim(8))==nK and all(st(g)<=st(g+1) and all(en(c,2,l,st(g)+t)==en(c,2,l,st(g)) for c in range(2) for l in range(nv(2)) for t in range(st(g+1)-st(g))) for g in range(dim(8)))
ek=tk-par(1)
k1=par(2)
k2=par(3)
k3=par(4)
kap=par(0)+k1+k2
assert 0<ek and 0<k1 and 0<k2 and 0<k3
def nt(k:Nat)->Nat: ...
def tra(k:Nat,j:Nat)->Real: ...
def tw(k:Nat,j:Nat)->Real: ...
@table(nK,40)
def ta(k:Nat,j:Nat)->Real:
    return ka(k) if j==0 else tra(k,j)
assert all(0<nt(k) and all(0<ta(k,j) for j in range(nt(k))) for k in range(nK))
@table(nK,40)
def tr(k:Nat,j:Nat)->Real:
    return k1*tw(k,j)-(sqrt(kp(k)/vol(ka(k))) if j==0 else 0)
def ss(a:Real,b:Real,d:Real,x:Real,y:Real,z:Real)->Real:
    m=a*b/(a+b)
    t=m*d
    return vol(a+b)*exp(-t)*(x+m*(y*(6-4*t)+z*m*(60+t*(16*t-80))))
def KK(k:Nat,l:Nat)->Real:
    d=sum((kc(k,e)-kc(l,e))**2 for e in range(3))
    return sum(ss(ta(k,i),ta(l,j),d,tr(k,i)*tr(l,j)+k1*k2*tw(k,i)*tw(l,j),ek*((tr(k,i)+k2*tw(k,i))*tw(l,j)+tw(k,i)*tr(l,j)),ek*ek*tw(k,i)*tw(l,j)) for i in range(nt(k)) for j in range(nt(l)))/k2
def o1(a:Real,c:Real,n:Nat,b:Real,e:Real)->Real:
    return mom(n,b*(e-c)/(a+b),1/(a+b)/2)
def o2(a:Real,c:Real,n:Nat,b:Real,e:Real)->Real:
    return sum(dco(a,n,f)*o1(a,c,n+2*f-2,b,e) for f in range(3))
def bs(i:Nat,b:Real,x:Real,y:Real,z:Real)->Real:
    a=sa(shl(i))
    c=sc(shl(i))
    X=o1(a,0,pw(i,0),b,x)
    Y=o1(a,0,pw(i,1),b,y)
    Z=o1(a,c,pw(i,2),b,z)
    return ovl(a,b,x**2+y**2+(c-z)**2)*(k1*X*Y*Z+ek*((o2(a,0,pw(i,0),b,x)*Y+X*o2(a,0,pw(i,1),b,y))*Z+X*Y*o2(a,c,pw(i,2),b,z)))
@table(nK,nB)
def BK(k:Nat,i:Nat)->Real:
    return sum(tw(k,j)*bs(i,ta(k,j),kc(k,0),kc(k,1),kc(k,2)) for j in range(nt(k)))
def chi(a:Nat,i:Nat)->Real: ...
def lam(a:Nat)->Real: ...
@table(nK,nC)
def XK(k:Nat,a:Nat)->Real:
    return sum(chi(a,i)*BK(k,i) for i in range(nB))
assert psd(nK,lambda k,l:two(k,l)*((1 if k==l else 0)+sum(XK(k,a)*XK(l,a) for a in range(nC))-KK(k,l)) if l<=k else 0)

# ---- Sharp one-body bound. Families 0: functionals, 1: trial functions, 2: h of these, 3: residuals, 4: chi
def yy(a:Nat,i:Nat)->Real: ...
def zz(a:Nat,b:Nat)->Real: ...
def occ(a:Nat,i:Nat,t:Nat)->Real: ...
def v3(t:Nat,a:Real,b:Real,c:Real)->Real:
    return a if t==0 else (b if t==1 else c)
@table(nB,3,nF)
def fco(i:Nat,t:Nat,a:Nat)->Real:
    return v3(t,1,0,0)*(1 if i==a else 0) if a<nP else (occ(a-nP,i,t) if a<nP+nO else v3(t,k1,ek,0)*chi(a-(nP+nO),i))
@table(nF,5,nB,3)
def co(a:Nat,f:Nat,i:Nat,t:Nat)->Real:
    return fco(i,t,a) if f==0 else (v3(t,1,0,0)*yy(a,i) if f==1 else (v3(t,kap,tk,1)*yy(a,i) if f==2 else (v3(t,kap,tk,1)*yy(a,i)-sum(zz(a,b)*fco(i,t,b) for b in range(nF)) if f==3 else (v3(t,1,0,0)*chi(a,i) if a<nC else 0))))
@table(nF,5,nB,3)
def cG(a:Nat,f:Nat,j:Nat,u:Nat)->Real:
    return sum((0 if co(a,f,i,0)==0 and co(a,f,i,1)==0 and co(a,f,i,2)==0 else sum(co(a,f,i,t)*Gr(i,t,j,u) for t in range(3))) for i in range(nB)) if f==1 or f==3 or f==4 or (f==0 and a<nP+nO) else 0
def dot(f:Nat,a:Nat,g:Nat,b:Nat)->Real:
    return sum(cG(a,f,j,u)*co(b,g,j,u) for j in range(nB) for u in range(3))
assert all(0<lam(a) for a in range(nC)) and psd(nC,lambda a,b:(1-1/lam(a) if a==b else 0)-dot(4,a,0,nP+nO+b))
@table(nF,nC)
def mis(a:Nat,c:Nat)->Real:
    return (1 if a==nP+nO+c else 0)-dot(1,a,0,nP+nO+c)

# ---- Two-electron integrals. Sets 0, 1: x and z factors of the orbitals; 2, 3: of the trial basis
def fa(s:Nat,i:Nat)->Real: ...
def fc(s:Nat,i:Nat)->Real: ...
def fn(s:Nat,i:Nat)->Nat: ...
def fid(i:Nat,d:Nat)->Nat: ...
def bsel(b:Nat,p:Nat)->Nat:
    return p if b==0 else nB+p
assert all(fid(bsel(b,p),d)<85 and fa(2*b+d//2,fid(bsel(b,p),d))==sa(shl(bsel(b,p))) and fc(2*b+d//2,fid(bsel(b,p),d))==(sc(shl(bsel(b,p))) if d==2 else 0) and fn(2*b+d//2,fid(bsel(b,p),d))==pw(bsel(b,p),d) for b in range(2) for p in range(nP if b==0 else nH) for d in range(3))
def m2(n:Nat,k:Nat,d:Real,e:Real,u:Real,v:Real,w:Real)->Real:
    return mom(k,e,v) if n==0 else d*m2(n-1,k,d,e,u,v,w)+(0 if n==1 else (n-1)*u*m2(n-2,k,d,e,u,v,w))+(0 if k==0 else k*w*m2(n-1,k-1,d,e,u,v,w))
def h1(n:Nat,k:Nat,l:Nat,y:Real,d:Real,e:Real,u:Real,v:Real,w:Real)->Real:
    return m2(n,k,d,e,u,v,w) if l==0 else h1(n,k+1,l-1,y,d,e,u,v,w)+(0 if y==0 else y*h1(n,k,l-1,y,d,e,u,v,w))
def h2(n:Nat,j:Nat,k:Nat,l:Nat,x:Real,y:Real,d:Real,e:Real,u:Real,v:Real,w:Real)->Real:
    return h1(n,k,l,y,d,e,u,v,w) if j==0 else h2(n+1,j-1,k,l,x,y,d,e,u,v,w)+(0 if x==0 else x*h2(n,j-1,k,l,x,y,d,e,u,v,w))
def e1(s:Nat,i:Nat,j:Nat,k:Nat,l:Nat,g:Real)->Real:
    p=fa(s,i)+fa(s,j)
    q=fa(s,k)+fa(s,l)
    x=fc(s,i)-fc(s,j)
    y=fc(s,k)-fc(s,l)
    a=fa(s,j)*x/p
    b=fa(s,l)*y/q
    r=(fc(s,i)-a)-(fc(s,k)-b)
    D=1/(p*q+g*(p+q))
    t=g*D*r
    return pi*sqrt(D)*exp(-(fa(s,i)*a*x+fa(s,k)*b*y+p*q*t*r))*h2(fn(s,i),fn(s,j),fn(s,k),fn(s,l),x,y,-a-q*t,p*t-b,(q+g)*D/2,(p+g)*D/2,g*D/2)
def lst(b:Nat)->Nat:
    return 11 if b==0 else 2
def e2(s:Nat,u:Nat,t:Nat)->Real:
    return e1(s,pa(pa(u)),pb(pa(u)),pa(pb(u)),pb(pb(u)),ga(lst(s//2),t))
@table(dim(10),gn(lst(0)))
def et0(u:Nat,t:Nat)->Real:
    return e2(0,u,t)
@table(dim(11),gn(lst(0)))
def et1(u:Nat,t:Nat)->Real:
    return e2(1,u,t)
@table(dim(12),gn(lst(1)))
def et2(u:Nat,t:Nat)->Real:
    return e2(2,u,t)
@table(dim(13),gn(lst(1)))
def et3(u:Nat,t:Nat)->Real:
    return e2(3,u,t)
def cl(p:Nat,q:Nat)->Nat:
    return (pw(p,0)+pw(q,0))%2+2*((pw(p,1)+pw(q,1))%2)
def qi(p:Nat,q:Nat,r:Nat,s:Nat,d:Nat)->Nat:
    return tri(tri(fid(p,d),fid(r,d)),tri(fid(q,d),fid(s,d)))
def eri(b:Nat,p:Nat,q:Nat,r:Nat,s:Nat)->Real:
    x=qi(p,q,r,s,0)
    y=qi(p,q,r,s,1)
    z=qi(p,q,r,s,2)
    return sum(gw(lst(b),t)*(et0(x,t)*et0(y,t)*et1(z,t) if b==0 else et2(x,t)*et2(y,t)*et3(z,t)) for t in range(gn(lst(b)))) if cl(p,q)==cl(r,s) else 0

# ---- Trial determinants: e=0 singlet, e=1 triplet
def mo(e:Nat,k:Nat,p:Nat)->Real: ...
@table(nH,nH)
def SH(p:Nat,q:Nat)->Real:
    return ent(0,0,nB+p,0,nB+q)
@table(2,13,nH)
def gs(e:Nat,k:Nat,p:Nat)->Real:
    return mo(e,k,p)-sum(sum(mo(e,k,a)*sum(SH(a,b)*gs(e,j,b) for b in range(nH)) for a in range(nH))/sum(gs(e,j,a)*sum(SH(a,b)*gs(e,j,b) for b in range(nH)) for a in range(nH))*gs(e,j,p) for j in range(k))
@table(2,13)
def gnm(e:Nat,k:Nat)->Real:
    return sum(gs(e,k,a)*sum(SH(a,b)*gs(e,k,b) for b in range(nH)) for a in range(nH))
assert all(0<gnm(e,k) for e in range(2) for k in range(13))
def orb(e:Nat,k:Nat,p:Nat)->Real:
    return gs(e,k,p)/sqrt(gnm(e,k))
@table(2,2,nH,nH)
def dm(e:Nat,s:Nat,p:Nat,q:Nat)->Real:
    return sum(orb(e,k,p)*orb(e,k,q) for k in range(12+e if s==0 else 12-e))
@table(2,nH,nH)
def dt(e:Nat,p:Nat,q:Nat)->Real:
    return dm(e,0,p,q)+dm(e,1,p,q)
enuc=sum(ZN(A)*ZN(B)/(RN(A)-RN(B)) for A in range(4) for B in range(A))
tu=1/2+96*gd(2)
def hf2(e:Nat,p:Nat,q:Nat)->Real:
    return sum(((dt(e,p,r)*dt(e,q,s)-dm(e,0,p,s)*dm(e,0,q,r)-dm(e,1,p,s)*dm(e,1,q,r))*eri(1,nB+p,nB+q,nB+r,nB+s) if cl(nB+p,nB+q)==cl(nB+r,nB+s) else 0) for r in range(nH) for s in range(nH))
def eup(e:Nat)->Real:
    return enuc+600*gc(10)+276*gc(2)+sum(dt(e,p,q)*(tu*ent(0,0,nB+p,1,nB+q)+ent(3,0,nB+p,0,nB+q)) for p in range(nH) for q in range(nH))+sum(two(p,q)*hf2(e,p,q) for p in range(nH) for q in range(p+1))/2
eS=show(eup(0))
eT=show(eup(1))

# ---- Sums of squares: channels 0, 1 particle-hole (singlet, triplet), 2 hole-hole
def rk(c:Nat)->Nat: ...
def ro(c:Nat)->Nat: ...
def rc(t:Nat)->Nat: ...
def rs(t:Nat)->Real: ...
def rv(t:Nat,u:Nat)->Real: ...
def us(c:Nat,u:Nat)->Real: ...
def pos(p:Nat,q:Nat)->Nat: ...
def npos(k:Nat)->Nat: ...
def up(k:Nat,u:Nat)->Nat: ...
def uq(k:Nat,u:Nat)->Nat: ...
def b0(p:Nat)->Nat: ...
def bn(p:Nat)->Nat: ...
def TT(p:Nat,i:Nat)->Real: ...
@table(dim(14),npos(0))
def A1(t:Nat,u:Nat)->Real:
    p=up(rc(t)%4,u)
    q=uq(rc(t)%4,u)
    return sum(TT(q,b0(q)+j)*rv(t,pos(p,b0(q)+j))*us(rc(t),pos(p,b0(q)+j)) for j in range(bn(q))) if 0<u and u<npos(rc(t)%4) else 0
@table(npos(0),dim(14))
def A2(u:Nat,t:Nat)->Real:
    p=up(rc(t)%4,u)
    q=uq(rc(t)%4,u)
    return rs(t)*(rv(t,0)*us(rc(t),0) if u==0 else (sum(TT(p,b0(p)+j)*A1(t,pos(b0(p)+j,q)) for j in range(bn(p))) if u<npos(rc(t)%4) else 0))
def zdir(c:Nat,u:Nat,v:Nat)->Real:
    return sum(A2(u,ro(c)+t)*A2(v,ro(c)+t) for t in range(rk(c)))
@table(12,tri(npos(0),0))
def ztab(c:Nat,w:Nat)->Real:
    return zdir(c,pa(w),pb(w)) if pa(w)<npos(c%4) else 0
def zget(c:Nat,u:Nat,v:Nat)->Real:
    return ztab(c,tri(u,v)) if max(u,v)<npos(c%4) and max(u,v)<4000 else zdir(c,u,v)
def ZZ(h:Nat,p:Nat,q:Nat,r:Nat,s:Nat)->Real:
    return zget(4*h+cl(p,q),pos(p,q),pos(r,s)) if cl(p,q)==cl(r,s) else 0
def SP(p:Nat,q:Nat)->Real:
    return Gr(p,0,q,0)
@table(nP,nP)
def B1(q:Nat,s:Nat)->Real:
    return sum(SP(p,r)*(ZZ(0,p,q,r,s)+3*ZZ(1,p,q,r,s)-2*ZZ(2,p,q,r,s)-2*ZZ(2,q,p,s,r)+ZZ(2,p,q,s,r)+ZZ(2,q,p,r,s)) for p in range(nP) for r in range(nP))+2*(zget(0,0,pos(q,s)) if cl(q,s)==0 else 0)
B0=zget(0,0,0)+sum(ZZ(2,p,q,r,s)*(4*SP(p,r)*SP(q,s)-2*SP(p,s)*SP(q,r)) for p in range(nP) for q in range(nP) for r in range(nP) for s in range(nP))
assert psd(nF,lambda a,b:2*zz(a,b)-dot(1,a,2,b)-dot(3,a,3,b)/k3-sum(lam(c)*mis(a,c)*mis(b,c) for c in range(nC))-(B1(a,b) if a<nP and b<nP else 0)+(1 if a==b and nP<=a and a<nP+nO else 0))
elow=show(enuc-24*sum(ZN(A)*gc(A) for A in range(4))-276*gc(12)-sum(ons(k) for k in range(6))-B0-24*(kap+k3)-2*sum(dot(0,nP+a,0,nP+a) for a in range(nO)))

# ---- The short-range repulsion dominates the two-body part of the squares. Block 4e+k: class k, symmetric if e=0
def Y0(a:Nat,b:Nat,c:Nat,d:Nat)->Real:
    return ZZ(0,c,a,b,d)-ZZ(1,c,a,b,d)-2*ZZ(1,d,a,b,c)+ZZ(2,c,d,a,b)
def YS(a:Nat,b:Nat,c:Nat,d:Nat)->Real:
    return Y0(a,b,c,d)+Y0(b,a,d,c)
def bd(b:Nat)->Nat: ...
def bI(b:Nat,u:Nat)->Nat: ...
def bJ(b:Nat,u:Nat)->Nat: ...
def sgn(b:Nat)->Real:
    return 1 if b<4 else -1
def nu(p:Nat,q:Nat)->Real:
    return 1/4 if p==q else 1/2
assert all(bI(b,u)<nP and bJ(b,u)<nP and cl(bI(b,u),bJ(b,u))==b%4 for b in range(8) for u in range(bd(b)))
assert all(sum((1 if bI(4*e+k,u)==p and bJ(4*e+k,u)==q else 0) for k in range(4) for u in range(bd(4*e+k)))==(1 if q+e<=p else 0) for e in range(2) for p in range(nP) for q in range(nP))
@table(bd(0),8,bd(0))
def RB(u:Nat,b:Nat,v:Nat)->Real:
    return 2*(eri(0,bI(b,u),bJ(b,u),bI(b,v),bJ(b,v))+sgn(b)*eri(0,bI(b,u),bJ(b,u),bJ(b,v),bI(b,v))) if u<bd(b) and v<bd(b) else 0
@table(bd(0),8,bd(0))
def YB(u:Nat,b:Nat,v:Nat)->Real:
    return nu(bI(b,u),bJ(b,u))*nu(bI(b,v),bJ(b,v))*(2*(YS(bI(b,u),bJ(b,u),bI(b,v),bJ(b,v))+sgn(b)*YS(bI(b,u),bJ(b,u),bJ(b,v),bI(b,v)))) if u<bd(b) and v<bd(b) else 0
@table(bd(0),8,bd(0))
def RY(u:Nat,b:Nat,v:Nat)->Real:
    return sum(YB(v,b,w)*RB(u,b,w) for w in range(bd(b))) if u<bd(b) and v<bd(b) else 0
def RR(b:Nat,u:Nat,v:Nat)->Real:
    return two(u,v)*(RB(u,b,v)-sum(RB(u,b,w)*RY(v,b,w) for w in range(bd(b)))-(1e-60 if u==v else 0)) if v<=u else 0
assert all(psd(bd(4*e+k),lambda u,v:RR(4*e+k,u,v)) for e in range(2) for k in range(4))
assert eS-elow<7.005 and eT-elow<7.159
```

The certificate's arrays, by value or by size: lat: 2344 × 4; kp: 2344; nv = [129, 129, 205]; nf = [6145, 6145, 9793]; fp: 3 × 9794; fi: 3 × 9794; fl: 3 × 9794; en: 2 × 3 × 205 × 2344; rk = [301, 227, 227, 162, 300, 227, 227, 162, 73, 28, 28, 8]; ro = [0, 301, 528, 755, 917, 1217, 1444, 1671, 1833, 1906, 1934, 1962, 1970]; rc: 1970; rs: 1970; rv: 1970 × 2372; us: 12 × 2372; pos: 85 × 85; npos = [2372, 1787, 1787, 1283]; up: 4 × 2372; uq: 4 × 2372; b0: 85; bn: 85; TT: 85 × 85; nt: 2344; tra: 2344 × 40; tw: 2344 × 40; chi: 140 × 1203; lam: 140; yy: 237 × 1203; zz: 237 × 237; occ: 12 × 1203 × 3; mo: 2 × 13 × 81; st: 367; sa: 430; sc: 430; sdeg: 430; shl: 1284; pw: 1284 × 3; fa: 4 × 85; fc: 4 × 85; fn: 4 × 85; fid: 1284 × 3; pa: 8002000; pb: 8002000; dim = [85, 1203, 81, 172, 2344, 140, 12, 700000, 366, 0, 813450, 813450, 1675365, 1788886, 1970]; par: 22; gn = [21, 26, 28, 17, 8, 8, 8, 8, 8, 8, 38, 17, 6]; gw: 13 × 48; ga: 13 × 48; gc: 13; gd: 13; srz: 48; bd = [1228, 893, 893, 641, 1143, 893, 893, 641]; bI: 8 × 1228; bJ: 8 × 1228.

The calls to `show` printed:

```text
[-324.6399940039306337208110 +/- 8.22e-24]
[-324.4859216630767683916240 +/- 2.69e-23]
[-331.6409066027358480076006 +/- 6.45e-22]
```

## Proof

Comments that start with `-->` or `/->` are Lean's own output: what is new in the first goal and its hypotheses before the next tactic, apart from very long entries. In them, … is a subterm that hasn't changed since that goal or hypothesis was last shown.

```lean
noncomputable section
open MeasureTheory Finset Real
section
variable {α β : Type} [MeasureSpace α] [MeasureSpace β] {f g : α → ℝ}
/-- Bounded and measurable. -/
@[fun_prop] structure BM (f : α → ℝ) : Prop where
  m : Measurable f
  b : ∃ C, ∀ x, |f x| ≤ C
/-- Bounded, measurable and integrable. -/
@[fun_prop] structure BI (f : α → ℝ) : Prop where
  bm : BM f
  i : Integrable f
@[fun_prop] lemma BM.const (c : ℝ) : BM (fun _ : α => c) := ⟨measurable_const, |c|, fun _ => le_rfl⟩
@[fun_prop] lemma BM.add (a : BM f) (b : BM g) : BM (fun x => f x + g x) := by
  obtain ⟨a,C,c⟩ := a; obtain ⟨b,D,d⟩ := b
  exact ⟨a.add b, C+D, fun x => (abs_add_le _ _).trans (add_le_add (c x) (d x))⟩
@[fun_prop] lemma BM.mul (a : BM f) (b : BM g) : BM (fun x => f x * g x) := by
  obtain ⟨a,C,c⟩ := a; obtain ⟨b,D,d⟩ := b
  exact ⟨a.mul b, C*D, fun x => by rw [abs_mul]; exact mul_le_mul (c x) (d x) (abs_nonneg _) ((abs_nonneg _).trans (c x))⟩
@[fun_prop] lemma BM.neg (a : BM f) : BM (fun x => - f x) := by simpa using (BM.const (-1)).mul a
@[fun_prop] lemma BM.sub (a : BM f) (b : BM g) : BM (fun x => f x - g x) := a.add b.neg
@[fun_prop] lemma BM.sq (a : BM f) : BM (fun x => f x ^ 2) := by simpa [pow_two] using a.mul a
lemma BM.comp (a : BM f) {g : β → α} (b : Measurable g) : BM (fun x => f (g x)) :=
  ⟨a.m.comp b, a.b.imp fun _ h _ => h _⟩
lemma BM.sum {ι} {s : Finset ι} {f : ι → α → ℝ} (a : ∀ i ∈ s, BM (f i)) : BM (fun x => ∑ i ∈ s, f i x) := by
  rw [← Finset.sum_fn]; exact sum_induction _ BM (fun _ _ => BM.add) (BM.const 0) a
lemma BM.prod {ι} {s : Finset ι} {f : ι → α → ℝ} (a : ∀ i ∈ s, BM (f i)) : BM (fun x => ∏ i ∈ s, f i x) := by
  rw [← Finset.prod_fn]; /-> ⊢ BM (∏ c ∈ s, f c) -/ exact prod_induction _ BM (fun _ _ => BM.mul) (BM.const 1) a
lemma BM.int (a : BM f) (μ : Measure α) [IsFiniteMeasure μ] : Integrable f μ := by
  obtain ⟨a,C,c⟩ := a; /-> a : Measurable f;  C : ℝ;  c : ∀ (x : α), |f x| ≤ C -/ exact .of_bound a.aestronglyMeasurable C (.of_forall c)
lemma BM.mi (a : BM f) (b : BI g) : BI (fun x => f x * g x) :=
  ⟨a.mul b.bm, b.i.bdd_mul a.m.aestronglyMeasurable (.of_forall a.b.choose_spec)⟩
lemma BI.mb (a : BI f) (b : BM g) : BI (fun x => f x * g x) := by simpa [mul_comm] using b.mi a
lemma BI.mul (a : BI f) (b : BI g) : BI (fun x => f x * g x) := a.mb b.bm
lemma BI.sq (a : BI f) : BI (fun x => f x ^ 2) := by simpa [pow_two] using a.mul a
lemma BI.cm (a : BI f) (c : ℝ) : BI (fun x => c * f x) := (BM.const c).mi a
lemma BI.add (a : BI f) (b : BI g) : BI (fun x => f x + g x) := ⟨a.bm.add b.bm, a.i.add b.i⟩
lemma BI.sub (a : BI f) (b : BI g) : BI (fun x => f x - g x) := ⟨a.bm.sub b.bm, a.i.sub b.i⟩
lemma BI.zero : BI (fun _ : α => 0) := ⟨.const 0, by simp⟩
lemma BI.sum {ι} {s : Finset ι} {f : ι → α → ℝ} (a : ∀ i ∈ s, BI (f i)) : BI (fun x => ∑ i ∈ s, f i x) :=
  ⟨.sum fun i h => (a i h).bm, integrable_finset_sum _ fun i h => (a i h).i⟩
lemma BI.of (a : BI f) (e : ∀ x, g x = f x) : BI g := by rwa [funext e]
lemma BI.mp (a : BI f) {g : β → α} (b : MeasurePreserving g) : BI (fun x => f (g x)) :=
  ⟨a.bm.comp b.measurable, b.integrable_comp_of_integrable a.i⟩
lemma BI.cs [TopologicalSpace α] [OpensMeasurableSpace α] [IsFiniteMeasureOnCompacts (volume : Measure α)]
    (a : Continuous f) (b : HasCompactSupport f) : BI f :=
  ⟨⟨a.measurable, a.bounded_above_of_compact_support b⟩, a.integrable_of_hasCompactSupport b⟩
lemma BI.ten {g : β → ℝ} [SFinite (volume : Measure β)] (a : BI f) (b : BI g) : BI (fun x : α × β => f x.1 * g x.2) :=
  ⟨(a.bm.comp measurable_fst).mul (b.bm.comp measurable_snd), a.i.mul_prod b.i⟩
lemma BI.pi {n} [SigmaFinite (volume : Measure α)] {f : Fin n → α → ℝ} (a : ∀ i, BI (f i)) : BI (fun x : Fin n → α => ∏ i, f i (x i)) :=
  ⟨.prod fun i _ => (a i).bm.comp (measurable_pi_apply i), Integrable.fintype_prod fun i => (a i).i⟩
lemma icg {μ : Measure α} (e : ∀ x, f x = g x) : ∫ x, f x ∂μ = ∫ x, g x ∂μ := by rw [funext e]
/-- `f` is integrable, with integral `a`. -/
structure HI (f : α → ℝ) (a : ℝ) : Prop where
  i : Integrable f
  e : ∫ x, f x = a
lemma BI.hi (a : BI f) : HI f (∫ x, f x) := ⟨a.i, rfl⟩
lemma HI.add {a b} (p : HI f a) (q : HI g b) : HI (fun x => f x + g x) (a+b) := ⟨p.i.add q.i, by rw [integral_add p.i q.i, p.e, q.e]⟩
lemma HI.sub {a b} (p : HI f a) (q : HI g b) : HI (fun x => f x - g x) (a-b) := ⟨p.i.sub q.i, by rw [integral_sub p.i q.i, p.e, q.e]⟩
lemma HI.cm {a} (p : HI f a) (c : ℝ) : HI (fun x => c * f x) (c*a) := ⟨p.i.const_mul c, by rw [integral_const_mul, p.e]⟩
lemma HI.sum {ι} (s : Finset ι) {f : ι → α → ℝ} {a : ι → ℝ} (p : ∀ i ∈ s, HI (f i) (a i)) : HI (fun x => ∑ i ∈ s, f i x) (∑ i ∈ s, a i) :=
  ⟨integrable_finset_sum _ fun i h => (p i h).i, by rw [integral_finset_sum _ fun i h => (p i h).i]; exact sum_congr rfl fun i h => (p i h).e⟩
lemma HI.le {a b} (p : HI f a) (q : HI g b) (h : ∀ x, f x ≤ g x) : a ≤ b := p.e ▸ q.e ▸ integral_mono p.i q.i h
lemma HI.pos {a} (p : HI f a) (h : ∀ x, 0 ≤ f x) : 0 ≤ a := p.e ▸ integral_nonneg h
lemma HI.of {a b} (p : HI f a) (h : ∀ x, g x = f x) (e : b = a) : HI g b := by rwa [funext h, e]
lemma HI.eq {a} (p : HI f a) (h : ∀ x, g x = f x) : ∫ x, g x = a := (p.of h rfl).e
def ip (f g : α → ℝ) := ∫ x, f x * g x
lemma BI.h (a : BI f) (b : BI g) : HI (fun x => f x * g x) (ip f g) := (a.mul b).hi
lemma ipc (f g : α → ℝ) : ip f g = ip g f := by simp [ip, mul_comm]
lemma ip0 (f : α → ℝ) : 0 ≤ ip f f := integral_nonneg fun _ => mul_self_nonneg _
def lc {ι} (s : Finset ι) (c : ι → ℝ) (f : ι → α → ℝ) (x : α) := ∑ i ∈ s, c i * f i x
lemma BI.lc {ι} {s : Finset ι} {f : ι → α → ℝ} (a : ∀ i ∈ s, BI (f i)) (c) : BI (lc s c f) := .sum fun i h => (a i h).cm _
lemma ipl {ι} {s : Finset ι} {f : ι → α → ℝ} (a : ∀ i ∈ s, BI (f i)) (b : BI g) (c) : ip (lc s c f) g = ∑ i ∈ s, c i * ip (f i) g :=
  (HI.sum s fun i h => ((a i h).h b).cm (c i)).eq fun x => by simp [lc, sum_mul, mul_assoc]
lemma ipr {ι} {s : Finset ι} {f : ι → α → ℝ} (a : ∀ i ∈ s, BI (f i)) (b : BI g) (c) : ip g (lc s c f) = ∑ i ∈ s, c i * ip g (f i) := by
  simp only [ipc g, ipl a b]
lemma ipll {ι κ} {s : Finset ι} {t : Finset κ} {f : ι → α → ℝ} {g : κ → α → ℝ} (a : ∀ i ∈ s, BI (f i)) (b : ∀ i ∈ t, BI (g i)) (c d) :
    ip (lc s c f) (lc t d g) = ∑ i ∈ s, ∑ j ∈ t, c i * ip (f i) (g j) * d j := by
  rw [ipl a (.lc b _)]; refine sum_congr rfl fun i h => ?_
  --> i : ι;  h : i ∈ s  ⊢ c i * ip (f i) (lc t d g) = ∑ j ∈ t, c i * ip (f i) (g j) * d j
  rw [ipr b (a i h), mul_sum]; /-> ⊢ ∑ i_1 ∈ t, c i * (d i_1 * ip (f i) (g i_1)) = ∑ j ∈ t, c i * ip (f i) (g j) * d j -/ exact sum_congr rfl fun _ _ => by ring
lemma amgm (a : BI f) (b : BI g) {c : ℝ} (h : 0 < c) : 0 ≤ c * ip f f + 2 * ip f g + ip g g / c := by
  rw [div_eq_inv_mul]
  --> ⊢ 0 ≤ c * ip f f + 2 * ip f g + c⁻¹ * ip g g
  refine ((((a.h a).cm c).add ((a.h b).cm 2)).add ((b.h b).cm c⁻¹)).pos fun x => ?_
  --> x : α  ⊢ 0 ≤ c * (f x * f x) + 2 * (f x * g x) + c⁻¹ * (g x * g x)
  have : 0 ≤ (c*f x+g x)^2/c := by positivity
  refine this.trans_eq ?_; field_simp; /-> ⊢ (c * f x + g x) ^ 2 = c * f x * (c * f x + g x * 2) + g x ^ 2 -/ ring
end
macro "scg" : tactic => `(tactic| repeat' (with_reducible_and_instances refine Finset.sum_congr rfl fun _ _ => ?_))
macro "sring" : tactic => `(tactic| ((try simp only [Finset.mul_sum, Finset.sum_mul, Finset.sum_div, ← Finset.sum_add_distrib, ← Finset.sum_sub_distrib, ← Finset.sum_neg_distrib]) <;> scg <;> ring))
lemma fub {α β : Type} [MeasureSpace α] [MeasureSpace β] [SigmaFinite (volume : Measure α)] [SigmaFinite (volume : Measure β)]
    {f : α × β → ℝ} {a} (h : HI f a) : HI (fun y => ∫ x, f (x,y)) a :=
  ⟨h.i.integral_prod_right, (integral_prod_symm f h.i).symm.trans h.e⟩
lemma HI.mp {α β : Type} [MeasureSpace α] [MeasureSpace β] {f : α → ℝ} {a} (p : HI f a) {g : β → α} (b : MeasurePreserving g) : HI (fun x => f (g x)) a :=
  ⟨b.integrable_comp_of_integrable p.i, by rw [← p.e, ← b.map_eq, integral_map b.aemeasurable (by rw [b.map_eq]; exact p.i.1)]⟩
lemma HI.ten {α β : Type} [MeasureSpace α] [MeasureSpace β] [SigmaFinite (volume : Measure α)] [SigmaFinite (volume : Measure β)]
    {f : α → ℝ} {g : β → ℝ} {a b} (p : HI f a) (q : HI g b) : HI (fun x : α × β => f x.1 * g x.2) (a*b) :=
  ⟨p.i.mul_prod q.i, by rw [← p.e, ← q.e]; exact integral_prod_mul f g⟩
def ee (k : Fin 3) : Space := EuclideanSpace.single k 1
def DD (k : Fin 3) (u : Space → ℝ) (x : Space) := fderiv ℝ u x (ee k)
structure Gd (u : Space → ℝ) : Prop where
  d : Differentiable ℝ u
  b : BI u
  k : ∀ k, BI (DD k u)
def KE (u v : Space → ℝ) := ∑ k, ip (DD k u) (DD k v)
lemma nsq (x : Space) : ‖x‖^2 = x 0^2 + x 1^2 + x 2^2 := by simp [EuclideanSpace.norm_sq_eq, Fin.sum_univ_three]
def gg (a c x : ℝ) := exp (-a*(x-c)^2)
def G3 (a : ℝ) (c x : Space) := exp (-a*‖x-c‖^2)
lemma G3e (a c x) : G3 a c x = gg a (c 0) (x 0) * gg a (c 1) (x 1) * gg a (c 2) (x 2) := by
  simp only [G3, gg, nsq, ← exp_add, PiLp.sub_apply]; congr 1; ring
lemma bmexp {α : Type} [MeasureSpace α] {a : ℝ} (h : 0 ≤ a) {f : α → ℝ} (m : Measurable f) : BM fun x => exp (-a*f x^2) :=
  ⟨by fun_prop, 1, fun x => by rw [abs_exp, exp_le_one_iff]; /-> ⊢ -a * f x ^ 2 ≤ 0 -/ nlinarith [sq_nonneg (f x)]⟩
lemma G3b {a} (h : 0 ≤ a) (c) : BM (G3 a c) := bmexp h (by fun_prop)
lemma ggb {a} (h : 0 < a) (c) : BI (gg a c) := ⟨bmexp h.le (by fun_prop), (integrable_exp_neg_mul_sq h).comp_sub_right c⟩
lemma ggi (a c) : ∫ x, gg a c x = √(π/a) := (integral_sub_right_eq_self (fun x => exp (-a*x^2)) c).trans (integral_gaussian a)
lemma ggd (a c x) : HasDerivAt (gg a c) (-2*a*(x-c)*gg a c x) x :=
  ((((hasDerivAt_id' x).sub_const c).fun_pow 2).const_mul (-a)).exp.congr_deriv (by simp [gg]; ring)
lemma BI.sep {f g h : ℝ → ℝ} (a : BI f) (b : BI g) (c : BI h) : BI fun x : Space => f (x 0) * g (x 1) * h (x 2) :=
  ((BI.pi (f := ![f,g,h]) (fun i => by fin_cases i <;> assumption)).mp (PiLp.volume_preserving_ofLp (Fin 3))).of fun x => by simp [Fin.prod_univ_three]
lemma isep (f g h : ℝ → ℝ) : ∫ x : Space, f (x 0) * g (x 1) * h (x 2) = (∫ x, f x) * (∫ x, g x) * ∫ x, h x := …  -- left out, as it's much like another proof
lemma G3i {a} (h : 0 < a) (c) : BI (G3 a c) := ((ggb h _).sep (ggb h _) (ggb h _)).of (G3e a c)
end
noncomputable section
open MeasureTheory Finset Real
section Fock
open Equiv
variable {X : Type} [MeasureSpace X] [SigmaFinite (volume : Measure X)] {n : ℕ}
def sg (σ : Perm (Fin n)) : ℝ := ((Perm.sign σ : ℤ) : ℝ)
lemma sgm (σ τ : Perm (Fin n)) : sg (σ*τ) = sg σ * sg τ := by simp [sg]
lemma sgs (σ : Perm (Fin n)) : sg σ * sg σ = 1 := by
  rcases Int.units_eq_one_or (Perm.sign σ) with h|h <;> simp [sg,h]
lemma sgw {i j : Fin n} (h : i ≠ j) : sg (swap i j) = -1 := by simp [sg,h]
def Anti (F : (Fin n → X) → ℝ) := ∀ (σ : Perm (Fin n)) x, F (x ∘ σ) = sg σ * F x
lemma mpP (σ : Perm (Fin n)) : MeasurePreserving (fun x : Fin n → X => x ∘ σ) :=
  volume_preserving_arrowCongr' σ.symm (MeasurableEquiv.refl X) (.id _)
lemma iP (σ : Perm (Fin n)) (F : (Fin n → X) → ℝ) : ∫ x : Fin n → X, F (x ∘ σ) = ∫ x, F x :=
  (volume_preserving_arrowCongr' σ.symm (MeasurableEquiv.refl X) (.id _)).integral_comp' F
def cns (y : X) (x : Fin n → X) : Fin (n+1) → X := Fin.cons y x
@[simp] lemma cns0 (y : X) (x : Fin n → X) : cns y x 0 = y := rfl
@[simp] lemma cnsS (y : X) (x : Fin n → X) (i : Fin n) : cns y x i.succ = x i := rfl
@[simp] lemma cns1 (y : X) (x : Fin (n+1) → X) : cns y x 1 = x 0 := rfl
lemma mpC : MeasurePreserving (fun p : X × (Fin n → X) => cns p.1 p.2) := by
  convert (volume_preserving_piFinSuccAbove (fun _ : Fin (n+1) => X) 0).symm using 1
  ext p : 1; simp [cns, Fin.consEquiv]
lemma mC (x : Fin n → X) : Measurable fun y => cns y x := mpC.measurable.comp (measurable_id.prodMk measurable_const)
lemma mpC2 : MeasurePreserving (fun p : (X × X) × (Fin n → X) => cns p.1.1 (cns p.1.2 p.2)) :=
  mpC.comp (((MeasurePreserving.id volume).prod mpC).comp (measurePreserving_prodAssoc volume volume volume))
def an (f : X → ℝ) (F : (Fin (n+1) → X) → ℝ) (x : Fin n → X) := ∫ y, f y * F (cns y x)
def tn (f : X → ℝ) (F : (Fin n → X) → ℝ) (x : Fin (n+1) → X) := f (x 0) * F (x ∘ Fin.succ)
def cr (f : X → ℝ) (F : (Fin n → X) → ℝ) (x : Fin (n+1) → X) := ∑ i : Fin (n+1), (-1)^i.val * (f (x i) * F (x ∘ i.succAbove))
lemma cre (f : X → ℝ) (F : (Fin n → X) → ℝ) (x) : cr f F x = ∑ i : Fin (n+1), sg i.cycleRange.symm * tn f F (x ∘ i.cycleRange.symm) := by
  simp [cr, tn, sg, Function.comp_def]
structure Fm (F : (Fin n → X) → ℝ) : Prop where
  b : BI F
  a : Anti F
variable {f g : X → ℝ}
lemma tnb {F : (Fin n → X) → ℝ} (a : BI f) (b : BI F) : BI (tn f F) :=
  (a.ten b).mp (volume_preserving_piFinSuccAbove (fun _ : Fin (n+1) => X) 0)
lemma Fm.an {F : (Fin (n+1) → X) → ℝ} (b : Fm F) (a : BI f) : Fm (an f F) := by
  have h := (a.bm.comp measurable_fst).mi (b.b.mp mpC)
  --> h : BI fun x => f x.1 * F (cns x.1 x.2)
  refine ⟨⟨⟨h.bm.m.stronglyMeasurable.integral_prod_left'.measurable, ?_⟩, (fub h.hi).i⟩, fun σ x => ?_⟩
  --> ⊢ ∃ C, ∀ (x : Fin n → X), |_root_.an f F x| ≤ C
  · obtain ⟨C,c⟩ := b.b.bm.b
    --> C : ℝ;  c : ∀ (x : Fin (n + 1) → X), |F x| ≤ C
    refine ⟨∫ y, |f y| * C, fun x => norm_integral_le_of_norm_le (f := fun y => f y * F (cns y x)) (a.i.abs.mul_const C) (.of_forall fun y => ?_)⟩
    --> x : Fin n → X;  y : X  ⊢ ‖f y * F (cns y x)‖ ≤ |f y| * C
    rw [norm_mul]; /-> ⊢ ‖f y‖ * ‖F (cns y x)‖ ≤ |f y| * C -/ exact mul_le_mul_of_nonneg_left (c _) (abs_nonneg _)
  --> σ : Perm (Fin n);  x : Fin n → X  ⊢ _root_.an f F (x ∘ ⇑σ) = sg σ * _root_.an f F x
  · unfold _root_.an; rw [← integral_const_mul]; refine icg fun y => ?_
    --> y : X  ⊢ f y * F (cns y (x ∘ ⇑σ)) = sg σ * (f y * F (cns y x))
    have : cns y (x ∘ σ) = cns y x ∘ Perm.decomposeFin.symm (0,σ) := by
      ext i; /-> i : Fin (n + 1)  ⊢ cns y (x ∘ ⇑σ) i = (cns y x ∘ ⇑(Perm.decomposeFin.symm (0, σ))) i -/ cases i using Fin.cases <;> simp
    rw [this, b.a]; simp [sg]; /-> ⊢ f y * (↑↑(Perm.sign σ) * F (cns y x)) = ↑↑(Perm.sign σ) * (f y * F (cns y x)) -/ ring
lemma Fm.cr {F : (Fin n → X) → ℝ} (b : Fm F) (a : BI f) : Fm (cr f F) := by
  refine ⟨(BI.sum fun i _ => ((tnb a b.b).mp (mpP _)).cm _).of (cre f F), fun σ x => ?_⟩
  --> σ : Perm (Fin (n + 1));  x : Fin (n + 1) → X  ⊢ _root_.cr f F (x ∘ ⇑σ) = sg σ * _root_.cr f F x
  have k (σ τ : Perm (Fin (n+1))) (h : σ 0 = τ 0) : sg σ * tn f F (x ∘ σ) = sg τ * tn f F (x ∘ τ) := by
    obtain ⟨ρ,rfl⟩ : ∃ ρ, σ = τ * ρ := ⟨τ⁻¹*σ, by simp⟩
    --> ⊢ sg (τ * ρ) * tn f F (x ∘ ⇑(τ * ρ)) = sg τ * tn f F (x ∘ ⇑τ)
    obtain ⟨⟨i,ρ⟩,rfl⟩ := Perm.decomposeFin.symm.surjective ρ
    --> i : Fin n.succ;  ρ : Perm (Fin n);  h : (τ * Perm.decomposeFin.symm (i, ρ)) 0 = τ 0
    --> ⊢ sg (τ * Perm.decomposeFin.symm (i, ρ)) * tn f F (x ∘ ⇑(τ * Perm.decomposeFin.symm (i, ρ))) = sg τ * tn f F (x ∘ ⇑τ)
    obtain rfl : i = 0 := by simpa using h
    --> ⊢ sg (τ * Perm.decomposeFin.symm (0, ρ)) * tn f F (x ∘ ⇑(τ * Perm.decomposeFin.symm (0, ρ))) = sg τ * tn f F (x ∘ ⇑τ)
    have : (x ∘ ⇑(τ * Perm.decomposeFin.symm (0,ρ))) ∘ Fin.succ = ((x ∘ τ) ∘ Fin.succ) ∘ ρ := by ext; /-> x✝ : Fin n  ⊢ ((x ∘ ⇑(τ * Perm.decomposeFin.symm (0, ρ))) ∘ Fin.succ) x✝ = (((x ∘ ⇑τ) ∘ Fin.succ) ∘ ⇑ρ) x✝ -/ simp
    have e : sg (Perm.decomposeFin.symm (0,ρ)) = sg ρ := by simp [sg]
    rw [tn, this, b.a, sgm, e, Function.comp_apply, h, tn, Function.comp_apply]
    --> ⊢ sg τ * sg ρ * (f (x (τ 0)) * (sg ρ * F ((x ∘ ⇑τ) ∘ Fin.succ))) = sg τ * (f (x (τ 0)) * F ((x ∘ ⇑τ) ∘ Fin.succ))
    have := sgs ρ; /-> this : sg ρ * sg ρ = 1 -/ grind
  rw [cre, cre, mul_sum]
  --> ⊢ ∑ i, sg (Equiv.symm i.cycleRange) * tn f F ((x ∘ ⇑σ) ∘ ⇑(Equiv.symm i.cycleRange)) = ∑ i, sg σ * (sg (Equiv.symm i.cycleRange) * tn f F (x ∘ ⇑(Equiv.symm i.cycleRange)))
  refine Fintype.sum_equiv σ _ _ fun i => ?_
  --> i : Fin (n + 1)
  --> ⊢ … = sg σ * (sg (Equiv.symm (σ i).cycleRange) * tn f F (x ∘ ⇑(Equiv.symm (σ i).cycleRange)))
  rw [← k (σ * i.cycleRange.symm) (σ i).cycleRange.symm (by simp), sgm, ← mul_assoc, ← mul_assoc, sgs, one_mul]; /-> ⊢ … = sg (Equiv.symm i.cycleRange) * tn f F (x ∘ ⇑(σ * Equiv.symm i.cycleRange)) -/ rfl
def fi' (F G : (Fin n → X) → ℝ) := ip F G / n.factorial
lemma fic (F G : (Fin n → X) → ℝ) : fi' F G = fi' G F := by rw [fi', ipc]; /-> ⊢ ip G F / ↑n.factorial = fi' G F -/ rfl
lemma fi0 (F : (Fin n → X) → ℝ) : 0 ≤ fi' F F := div_nonneg (ip0 F) (by positivity)
lemma adj {F : (Fin n → X) → ℝ} {G} (a : BI f) (b : Fm F) (c : Fm G) : fi' (cr f F) G = fi' F (an f G) := by
  have h := (tnb a b.b).h c.b
  --> h : HI (fun x => tn f F x * G x) (ip (tn f F) G)
  have e : ip F (an f G) = ip (tn f F) G := (fub (h.mp mpC)).eq fun x => by
    --> x : Fin n → X
    --> ⊢ F x * an f G x = ∫ (x_1 : X), tn f F (cns (x_1, x).1 (x_1, x).2) * G (cns (x_1, x).1 (x_1, x).2)
    rw [an, ← integral_const_mul]; /-> ⊢ ∫ (a : X), F x * (f a * G (cns a x)) = … -/ exact icg fun y => by simp [tn, Function.comp_def]; /-> y : X  ⊢ F x * (f y * G (cns y x)) = (f y * F fun x_1 => x x_1) * G (cns y x) -/ ring
  have : ip (cr f F) G = _ := (HI.sum univ fun (i : Fin (n+1)) _ => h.mp (mpP i.cycleRange.symm)).eq fun x => by
    --> x : Fin (n + 1) → X
    --> ⊢ cr f F x * G x = ∑ i, tn f F (x ∘ ⇑(Equiv.symm i.cycleRange)) * G (x ∘ ⇑(Equiv.symm i.cycleRange))
    simp only [cre, c.a _ _]; /-> ⊢ (∑ i, sg (Equiv.symm i.cycleRange) * …) * G x = ∑ x_1, tn f F (x ∘ ⇑(Equiv.symm x_1.cycleRange)) * (sg (Equiv.symm x_1.cycleRange) * G x) -/ sring
  --> this : ip (cr f F) G = ∑ i, ip (tn f F) G
  simp [fi', this, e, Nat.factorial_succ]; /-> ⊢ (↑n + 1) * ip (tn f F) G / ((↑n + 1) * ↑n.factorial) = ip (tn f F) G / ↑n.factorial -/ field_simp
lemma car {F G : (Fin (n+1) → X) → ℝ} (a : BI f) (a' : BI g) (b : Fm F) (c : Fm G) :
    fi' G (an f (cr g F)) = ip f g * fi' G F - fi' G (cr g (an f F)) := by
  have this (x) : an f (cr g F) x = F x * ip f g - cr g (an f F) x := by
    refine (((a.h a').cm (F x)).sub (HI.sum univ fun (i : Fin (n+1)) _ => ((a.mb (b.b.bm.comp (mC (x ∘ i.succAbove)))).hi.cm (g (x i))).cm ((-1)^i.val))).eq fun y => ?_
    --> y : X
    --> ⊢ f y * cr g F (cns y x) = F x * (f y * g y) - ∑ i, (-1) ^ ↑i * (g (x i) * (f y * F (cns y (x ∘ i.succAbove))))
    have this (i : Fin (n+1)) : cns y x ∘ i.succ.succAbove = cns y (x ∘ i.succAbove) := by
      ext j; /-> j : Fin (n + 1)  ⊢ (cns y x ∘ i.succ.succAbove) j = cns y (x ∘ i.succAbove) j -/ cases j using Fin.cases <;> simp
    rw [cr, Fin.sum_univ_succ, mul_add, sub_eq_add_neg]; congr 1
    --> ⊢ f y * ((-1) ^ ↑0 * (g (cns y x 0) * F (cns y x ∘ Fin.succAbove 0))) = F x * (f y * g y)
    · simp [Function.comp_def]; /-> ⊢ f y * (g y * F fun x_1 => x x_1) = F x * (f y * g y) -/ ring
    --> ⊢ f y * ∑ i, (-1) ^ ↑i.succ * (g (cns y x i.succ) * F (cns y x ∘ i.succ.succAbove)) = -…
    · simp only [this, cnsS, Fin.val_succ]; /-> ⊢ f y * ∑ x_1, (-1) ^ (↑x_1 + 1) * (g (x x_1) * F (cns y (x ∘ x_1.succAbove))) = … -/ sring
  have : ip G (an f (cr g F)) = _ := (((c.b.h b.b).cm (ip f g)).sub (c.b.h ((b.an a).cr a').b)).eq fun x => by rw [this]; /-> x : Fin (n + 1) → X  ⊢ G x * (F x * ip f g - cr g (an f F) x) = ip f g * (G x * F x) - G x * cr g (an f F) x -/ ring
  --> this : ip G (an f (cr g F)) = ip f g * ip G F - ip G (cr g (an f F))
  simp only [fi', this]; /-> ⊢ (ip f g * ip G F - ip G (cr g (an f F))) / ↑(n + 1).factorial = ip f g * (ip G F / ↑(n + 1).factorial) - ip G (cr g (an f F)) / ↑(n + 1).factorial -/ ring
lemma crcr {F G : (Fin (n+1) → X) → ℝ} (a : BI f) (a' : BI g) (b : Fm F) (c : Fm G) :
    fi' (cr f F) (cr g G) = ip f g * fi' F G - fi' (an g F) (an f G) := by
  rw [adj a b (c.cr a'), car a a' c b, fic F (cr _ _), adj a' (c.an a) b, fic (an f G)]
lemma anan {F : (Fin (n+2) → X) → ℝ} (a : BI f) (a' : BI g) (b : Fm F) (x) :
    an g (an f F) x = ∫ p : X × X, f p.1 * g p.2 * F (cns p.1 (cns p.2 x)) :=
  (fub ((a.ten a').mb (b.b.bm.comp (g := fun p : X × X => cns p.1 (cns p.2 x)) (mpC2.measurable.comp (measurable_id.prodMk measurable_const)))).hi).eq fun y => by
    --> ⊢ g y * an f F (cns y x) = ∫ (x_1 : X), f (x_1, y).1 * g (x_1, y).2 * F (cns (x_1, y).1 (cns (x_1, y).2 x))
    rw [an, ← integral_const_mul]; /-> ⊢ ∫ (a : X), g y * (f a * F (cns a (cns y x))) = … -/ exact icg fun _ => by ring
lemma answ {F : (Fin (n+2) → X) → ℝ} (a : BI f) (a' : BI g) (b : Fm F) (G) : fi' G (an g (an f F)) = - fi' G (an f (an g F)) := by
  have this (x) : an g (an f F) x = - an f (an g F) x := by
    rw [anan a a' b, anan a' a b, ← integral_neg]; refine (integral_prod_swap _).symm.trans (icg fun p => ?_)
    --> p : X × X
    --> ⊢ f p.swap.1 * g p.swap.2 * F (cns p.swap.1 (cns p.swap.2 x)) = -(g p.1 * f p.2 * F (cns p.1 (cns p.2 x)))
    have : cns p.2 (cns p.1 x) = cns p.1 (cns p.2 x) ∘ swap 0 1 := by
      ext i; cases i using Fin.cases; /-> ⊢ cns p.2 (cns p.1 x) 0 = (cns p.1 (cns p.2 x) ∘ ⇑(swap 0 1)) 0 -/ simp
      --> i✝ : Fin (n + 1)  ⊢ cns p.2 (cns p.1 x) i✝.succ = (cns p.1 (cns p.2 x) ∘ ⇑(swap 0 1)) i✝.succ
      rename_i i; cases i using Fin.cases; /-> ⊢ cns p.2 (cns p.1 x) (Fin.succ 0) = (cns p.1 (cns p.2 x) ∘ ⇑(swap 0 1)) (Fin.succ 0) -/ simp
      --> i✝ : Fin n  ⊢ cns p.2 (cns p.1 x) i✝.succ.succ = (cns p.1 (cns p.2 x) ∘ ⇑(swap 0 1)) i✝.succ.succ
      rw [Function.comp_apply, swap_apply_of_ne_of_ne (Fin.succ_ne_zero _) (Fin.succ_succ_ne_one _)]; /-> ⊢ cns p.2 (cns p.1 x) i✝.succ.succ = cns p.1 (cns p.2 x) i✝.succ.succ -/ simp
    simp only [Prod.swap]; rw [this, b.a, sgw (by simp)]; /-> ⊢ f p.2 * g p.1 * (-1 * F (cns p.1 (cns p.2 x))) = -(g p.1 * f p.2 * F (cns p.1 (cns p.2 x))) -/ ring
  simp [fi', ip, this, integral_neg, neg_div]
lemma qform {F : (Fin (n+2) → X) → ℝ} {p q r s : X → ℝ} (a : BI p) (b : BI q) (c : BI r) (d : BI s) (h : Fm F) :
    fi' (cr p (cr q F)) (cr r (cr s F)) = (ip p r * ip q s - ip p s * ip q r) * fi' F F - ip p r * fi' (an q F) (an s F)
      - ip q s * fi' (an p F) (an r F) + ip p s * fi' (an q F) (an r F) + ip q r * fi' (an p F) (an s F) + fi' (an s (an r F)) (an q (an p F)) := by
  rw [crcr a c (h.cr b) (h.cr d), crcr b d h h, car a d h ((h.cr b).an c), fic (an r _) F, fic (an r _) (cr _ _),
    car c b h h, car c b h ((h.an a).cr d), fic F (cr _ _), adj b (h.an c) h, adj d (h.an a) h, crcr d b (h.an a) (h.an c),
    ipc r q, ipc s q, fic (an s F), fic (an r F), fic (an q (an p F))]; /-> ⊢ ip p r * (ip q s * fi' F F - fi' (an q F) (an s F)) - (ip p s * (ip q r * fi' F F - fi' (an q F) (an r F)) - (ip q r * fi' (an p F) (an s F) - (ip q s * fi' (an p F) (an r F) - fi' (an s (an r F)) (an q (an p F))))) = … -/ ring
def Pos {ι : Type} (s : Finset ι) (K : ι → ι → ℝ) := ∀ x : ι → ℝ, 0 ≤ ∑ i ∈ s, ∑ j ∈ s, x i * K i j * x j
lemma Pos.add {ι : Type} {s : Finset ι} {K L} (a : Pos s K) (b : Pos s L) : Pos s fun i j => K i j + L i j := fun x =>
  (add_nonneg (a x) (b x)).trans_eq (by sring)
lemma Pos.of {ι : Type} {s : Finset ι} {K L} (a : Pos s K) (b : ∀ i ∈ s, ∀ j ∈ s, L i j = K i j) : Pos s L := fun x =>
  (a x).trans_eq (sum_congr rfl fun i h => sum_congr rfl fun j k => by rw [b i h j k])
lemma gram {ι : Type} {s : Finset ι} {F : ι → (Fin n → X) → ℝ} (h : ∀ i, BI (F i)) : Pos s fun i j => fi' (F i) (F j) := fun x =>
  (fi0 (lc s x F)).trans_eq (by simp only [fi']; rw [ipll (fun i _ => h i) (fun i _ => h i)]; /-> ⊢ (∑ i ∈ s, ∑ j ∈ s, x i * ip (F i) (F j) * x j) / ↑n.factorial = ∑ i ∈ s, ∑ j ∈ s, x i * (ip (F i) (F j) / ↑n.factorial) * x j -/ sring)
lemma gram2 {ι : Type} {s : Finset ι} {F G : ι → (Fin n → X) → ℝ} (h : ∀ i, BI (F i)) (k : ∀ i, BI (G i)) (c : ℝ) :
    Pos s fun i j => fi' (F i) (F j) + c * (fi' (F i) (G j) + fi' (G i) (F j)) + c^2 * fi' (G i) (G j) :=
  (gram fun i => (h i).add ((k i).cm c)).of fun i _ j _ => by
    --> ⊢ fi' (F i) (F j) + c * (fi' (F i) (G j) + fi' (G i) (F j)) + c ^ 2 * fi' (G i) (G j) = fi' (fun x => F i x + c * G i x) fun x => F j x + c * G j x
    have : ip (fun x => F i x + c * G i x) (fun x => F j x + c * G j x) = _ :=
      ((((h i).h (h j)).add ((((h i).h (k j)).add ((k i).h (h j))).cm c)).add (((k i).h (k j)).cm (c^2))).eq fun x => by ring
    --> this : (ip (fun x => F i x + c * G i x) fun x => F j x + c * G j x) = ip (F i) (F j) + c * (ip (F i) (G j) + ip (G i) (F j)) + c ^ 2 * ip (G i) (G j)
    simp only [fi', this]; /-> ⊢ ip (F i) (F j) / ↑n.factorial + c * (ip (F i) (G j) / ↑n.factorial + ip (G i) (F j) / ↑n.factorial) + c ^ 2 * (ip (G i) (G j) / ↑n.factorial) = (ip (F i) (F j) + c * (ip (F i) (G j) + ip (G i) (F j)) + c ^ 2 * ip (G i) (G j)) / ↑n.factorial -/ ring
end Fock
instance boolMS : MeasureSpace Bool := ⟨Measure.count⟩
instance boolFin : IsFiniteMeasure (volume : Measure Bool) := inferInstanceAs (IsFiniteMeasure Measure.count)
@[simp] lemma volB (b : Bool) : volume ({b} : Set Bool) = 1 := Measure.count_singleton b
abbrev XS := Space × Bool
lemma iX {f : XS → ℝ} (h : Integrable f) : ∫ x, f x = ∑ s, ∫ x, f (x,s) := by
  refine (integral_prod_symm f h).trans ?_
  rw [integral_fintype .of_finite]; simp [Measure.real]
def so (f : Space → ℝ) (s : Bool) (x : XS) := f x.1 * if x.2 = s then 1 else 0
lemma BI.so {f} (h : BI f) (s) : BI (so f s) :=
  h.ten (g := fun t => if t = s then 1 else 0) ⟨⟨.of_discrete, 1, fun t => by split_ifs <;> simp⟩, .of_finite⟩
lemma iso {f} (h : BI f) (s) {g : XS → ℝ} (b : BM g) : ∫ x, so f s x * g x = ∫ x, f x * g (x,s) := by
  rw [iX ((h.so s).mb b).i]; /-> ⊢ ∑ s_1, ∫ (x : Space), so f s (x, s_1) * g (x, s_1) = ∫ (x : Space), f x * g (x, s) -/ cases s <;> simp [so]
lemma ipso {f g} (a : BI f) (b : BI g) (s t) : ip (so f s) (so g t) = if s = t then ip f g else 0 := by
  rw [ip, iso a s (b.so t).bm]; /-> ⊢ ∫ (x : Space), f x * so g t (x, s) = if s = t then ip f g else 0 -/ split_ifs with h <;> simp [so, h, ip]
section
variable {n : ℕ} (F : (Fin (n+2) → XS) → ℝ)
def g1 (p q : Space → ℝ) := ∑ s, fi' (an (so p s) F) (an (so q s) F)
def g2 (p q r s : Space → ℝ) := ∑ a, ∑ b, fi' (an (so q b) (an (so p a) F)) (an (so s b) (an (so r a) F))
lemma g1c (p q) : g1 F p q = g1 F q p := sum_congr rfl fun _ _ => fic _ _
variable {F} (h : Fm F)
include h
lemma pauli1 {f} (a : BI f) : g1 F f f ≤ 2 * ip f f * fi' F F := by
  have k (s) := fi0 (cr (so f s) F)
  --> k : ∀ (s : Bool), 0 ≤ fi' (cr (so f s) F) (cr (so f s) F)
  simp only [crcr (a.so _) (a.so _) h h, ipso a a, if_true] at k
  --> k : ∀ (s : Bool), 0 ≤ ip f f * fi' F F - fi' (an (so f s) F) (an (so f s) F)
  simp only [g1, Fintype.sum_bool]; /-> ⊢ fi' (an (so f true) F) (an (so f true) F) + fi' (an (so f false) F) (an (so f false) F) ≤ 2 * ip f f * fi' F F -/ linarith [k true, k false]
lemma g2x {p q r s} (c : BI r) (d : BI s) : g2 F p q r s = -∑ a, ∑ b, fi' (an (so q b) (an (so p a) F)) (an (so r a) (an (so s b) F)) := by
  simp only [g2, answ (c.so _) (d.so _) h, sum_neg_distrib]
lemma g2s {p q r s} (a : BI p) (b : BI q) (c : BI r) (d : BI s) : g2 F p q r s = g2 F q p s r := by
  unfold g2; rw [sum_comm]; scg
  --> x✝³ : Bool;  x✝² : x✝³ ∈ univ;  x✝¹ : Bool;  x✝ : x✝¹ ∈ univ
  --> ⊢ fi' (an (so q x✝³) (an (so p x✝¹) F)) (an (so s x✝³) (an (so r x✝¹) F)) = fi' (an (so p x✝¹) (an (so q x✝³) F)) (an (so r x✝¹) (an (so s x✝³) F))
  rw [answ (c.so _) (d.so _) h, fic, answ (a.so _) (b.so _) h, fic, neg_neg]
variable {ι : Type} {p q : ι → Space → ℝ} (a : ∀ i, BI (p i)) (b : ∀ i, BI (q i))
include a b
lemma posQ (s) : Pos s fun i j => (4 * ip (p i) (p j) * ip (q i) (q j) - 2 * ip (p i) (q j) * ip (q i) (p j)) * fi' F F
    - 2 * ip (p i) (p j) * g1 F (q i) (q j) - 2 * ip (q i) (q j) * g1 F (p i) (p j) + ip (p i) (q j) * g1 F (q i) (p j)
    + ip (q i) (p j) * g1 F (p i) (q j) + g2 F (p j) (q j) (p i) (q i) := by
  have k (u v) := gram (s := s) fun i => ((h.cr ((b i).so v)).cr ((a i).so u)).b
  --> k : ∀ (u v : Bool), Pos s fun i j => fi' (cr (so (p i) u) (cr (so (q i) v) F)) (cr (so (p j) u) (cr (so (q j) v) F))
  refine (((k true true).add (k true false)).add ((k false true).add (k false false))).of fun i _ j _ => ?_
  --> i : ι;  x✝¹ : i ∈ s;  j : ι;  x✝ : j ∈ s
  --> ⊢ … = fi' (cr (so (p i) true) (cr (so (q i) true) F)) (cr (so (p j) true) (cr (so (q j) true) F)) + fi' (cr (so (p i) true) (cr (so (q i) false) F)) (cr (so (p j) true) (cr (so (q j) false) F)) + (fi' (cr (so (p i) false) (cr (so (q i) true) F)) (cr (so (p j) false) (cr (so (q j) true) F)) + fi' (cr (so (p i) false) (cr (so (q i) false) F)) (cr (so (p j) false) (cr (so (q j) false) F)))
  simp only [qform ((a i).so _) ((b i).so _) ((a j).so _) ((b j).so _) h]
  simp [ipso, a, b, g1, g2]; ring
lemma posT (s) : Pos s fun i j => 3 * ip (p i) (p j) * g1 F (q i) (q j) - 2 * g2 F (q i) (p j) (q j) (p i) - g2 F (q i) (p j) (p i) (q j) := by
  have k (u v i) := ((h.an ((b i).so v)).cr ((a i).so u)).b
  --> k : ∀ (u v : Bool) (i : ι), BI (cr (so (p i) u) (an (so (q i) v) F))
  have l := (gram (s := s) (k true false)).add (gram (k false true))
  --> l : Pos s fun i j => fi' (cr (so (p i) true) (an (so (q i) false) F)) (cr (so (p j) true) (an (so (q j) false) F)) + fi' (cr (so (p i) false) (an (so (q i) true) F)) (cr (so (p j) false) (an (so (q j) true) F))
  refine ((l.add l).add (gram2 (k true true) (k false false) (-1))).of fun i _ j _ => ?_
  --> i : ι;  x✝¹ : i ∈ s;  j : ι;  x✝ : j ∈ s  ⊢ (long)
  rw [g2x h (a i) (b j)]
  simp only [crcr ((a i).so _) ((a j).so _) (h.an ((b i).so _)) (h.an ((b j).so _))]
  simp [ipso, a, b, g1, g2]; ring
lemma posS (s) (e : ι → ℝ) : Pos s fun i j => ip (p i) (p j) * g1 F (q i) (q j) + g2 F (q i) (p j) (p i) (q j)
    + e j * g1 F (p i) (q i) + e i * g1 F (p j) (q j) + e i * e j * fi' F F := by
  let E (u i) := cr (so (p i) u) (an (so (q i) u) F)
  have k (u i) : BI (E u i) := ((h.an ((b i).so u)).cr ((a i).so u)).b
  let L (i) := lc univ (![1,1,e i]) ![E true i, E false i, F]
  have l (i) : ∀ t ∈ univ, BI (![E true i, E false i, F] t) := fun t _ => by fin_cases t; /-> i : ι;  x✝ : (fun i => i) ⟨0, ⋯⟩ ∈ univ  ⊢ BI (![E true i, E false i, F] ((fun i => i) ⟨0, ⋯⟩)) -/ exacts [k _ _, k _ _, h.b]
  refine (gram (F := L) fun i => .lc (l i) _).of fun i _ j _ => ?_
  --> i : ι;  x✝¹ : i ∈ s;  j : ι;  x✝ : j ∈ s  ⊢ … = fi' (L i) (L j)
  have : fi' (L i) (L j) = ∑ u, (∑ v, fi' (E u i) (E v j) + e j * fi' (E u i) F + e i * fi' (E u j) F) + e i * e j * fi' F F := by
    simp only [fi', L]; rw [ipll (l i) (l j)]; simp [Fin.sum_univ_three, ipc F (E _ _)]; ring
  rw [this, g2x h (a i) (b j), g1c F (p i), g1c F (p j)]
  --> ⊢ ip (p i) (p j) * g1 F (q i) (q j) + -∑ a, ∑ b, fi' (an (so (p j) b) (an (so (q i) a) F)) (an (so (p i) a) (an (so (q j) b) F)) + e j * g1 F (q i) (p i) + e i * g1 F (q j) (p j) + e i * e j * fi' F F = ∑ u, (∑ v, fi' (E u i) (E v j) + e j * fi' (E u i) F + e i * fi' (E u j) F) + e i * e j * fi' F F
  simp only [E, crcr ((a i).so _) ((a j).so _) (h.an ((b i).so _)) (h.an ((b j).so _)), adj ((a _).so _) (h.an ((b _).so _)) h]
  --> ⊢ … = ∑ x, (∑ x_1, (ip (so (p i) x) (so (p j) x_1) * fi' (an (so (q i) x) F) (an (so (q j) x_1) F) - fi' (an (so (p j) x_1) (an (so (q i) x) F)) (an (so (p i) x) (an (so (q j) x_1) F))) + e j * fi' (an (so (q i) x) F) (an (so (p i) x) F) + e i * fi' (an (so (q j) x) F) (an (so (p j) x) F)) + e i * e j * fi' F F
  simp [ipso, a, b, g1, g2]; ring
end
end
noncomputable section
open MeasureTheory Finset Real Filter Topology
section Poincare
open ProbabilityTheory
lemma BI.lin {a} (h : 0 < a) (c) : Integrable fun x => (x-c) * gg a c x := (integrable_mul_exp_neg_mul_sq h).comp_sub_right c
lemma poin1 {a} (h : 0 < a) (c) {u d : ℝ → ℝ} (hd : ∀ x, HasDerivAt u (d x) x) (bu : BM u) (bd : BM d) :
    ∫ x, gg a c x * (u x - u c)^2 ≤ (2*a)⁻¹ * ∫ x, gg a c x * d x^2 := by
  let w := dslope u c
  have e (x) : u x - u c = (x-c) * w x := (sub_smul_dslope u c x).symm
  have w0 : w c = d c := by simp [w, (hd c).deriv]
  have cw : Continuous w := continuousOn_univ.1 ((continuousOn_dslope univ_mem).2 ⟨fun x _ => (hd x).continuousAt.continuousWithinAt, (hd c).differentiableAt⟩)
  have bw : BM w := by
    obtain ⟨C,k⟩ := bd.b
    --> C : ℝ;  k : ∀ (x : ℝ), |d x| ≤ C
    refine ⟨cw.measurable, C, fun x => ?_⟩
    --> x : ℝ  ⊢ |w x| ≤ C
    by_cases q : x = c; rw [q,w0]; /-> q : x = c  ⊢ |d c| ≤ C -/ exact k _
    --> q : ¬x = c
    have := convex_univ.norm_image_sub_le_of_norm_hasDerivWithin_le (fun x _ => (hd x).hasDerivWithinAt) (fun x _ => k x) (Set.mem_univ c) (Set.mem_univ x)
    --> this : ‖u x - u c‖ ≤ C * ‖x - c‖
    rw [e, norm_mul, mul_comm] at this
    --> this : ‖w x‖ * ‖x - c‖ ≤ C * ‖x - c‖
    exact le_of_mul_le_mul_right this (norm_pos_iff.2 (sub_ne_zero.2 q))
  have D (x) : HasDerivAt (fun x => (u x - u c) * w x) (2*w x*d x - w x^2) x := by
    by_cases q : x = c
    --> q : x = c
    · rw [q, hasDerivAt_iff_tendsto_slope, ← w0, show 2*w c*w c-w c^2 = w c^2 by ring]
      --> ⊢ Tendsto (slope (fun x => (u x - u c) * w x) c) (𝓝[≠] c) (𝓝 (w c ^ 2))
      refine (((cw.tendsto c).pow 2).mono_left nhdsWithin_le_nhds).congr' (eventually_nhdsWithin_of_forall fun y k => ?_)
      --> y : ℝ;  k : y ∈ {c}ᶜ  ⊢ w y ^ 2 = slope (fun x => (u x - u c) * w x) c y
      have : y - c ≠ 0 := sub_ne_zero.2 k
      simp only [slope_def_field, e]; field_simp; /-> ⊢ w y ^ 2 * (y - c) = w y ^ 2 * (y - c) - c * (1 - 1) * w c ^ 2 -/ ring
    --> q : ¬x = c
    · have q := sub_ne_zero.2 q
      --> q : x - c ≠ 0
      have : (fun x => (u x - u c) * w x) = fun x => (u x - u c)^2/(x-c) := by
        ext y; rw [e]; by_cases k : y-c = 0; simp [k]; /-> y : ℝ;  k : ¬y - c = 0  ⊢ (y - c) * w y * w y = ((y - c) * w y) ^ 2 / (y - c) -/ field_simp
      rw [this]
      --> ⊢ HasDerivAt (fun x => (u x - u c) ^ 2 / (x - c)) (2 * w x * d x - w x ^ 2) x
      refine ((((hd x).sub_const _).fun_pow 2).fun_div ((hasDerivAt_id' x).sub_const c) q).congr_deriv ?_
      --> ⊢ (↑2 * (u x - u c) ^ (2 - 1) * d x * (x - c) - (u x - u c) ^ 2 * 1) / (x - c) ^ 2 = 2 * w x * d x - w x ^ 2
      rw [e]; simp; /-> ⊢ (2 * ((x - c) * w x) * d x * (x - c) - ((x - c) * w x) ^ 2) / (x - c) ^ 2 = 2 * w x * d x - w x ^ 2 -/ field_simp
  have g := ggb h c
  --> g : BI (gg a c)
  have A := (g.mb (g := fun x => 2*w x*d x - w x^2 - 2*a*(u x-u c)^2) (by fun_prop)).hi
  --> A : HI (fun x => gg a c x * (2 * w x * d x - w x ^ 2 - 2 * a * (u x - u c) ^ 2)) (∫ (x : ℝ), gg a c x * (2 * w x * d x - w x ^ 2 - 2 * a * (u x - u c) ^ 2))
  rw [integral_eq_zero_of_hasDerivAt_of_integrable (fun x => ((ggd a c x).fun_mul (D x)).congr_deriv (by rw [e]; ring)) A.i (g.mb (by fun_prop)).i] at A
  --> A : HI (fun x => gg a c x * (2 * w x * d x - w x ^ 2 - 2 * a * (u x - u c) ^ 2)) 0
  rw [le_inv_mul_iff₀ (by positivity)]
  --> ⊢ 2 * a * ∫ (x : ℝ), gg a c x * (u x - u c) ^ 2 ≤ ∫ (x : ℝ), gg a c x * d x ^ 2
  have := (A.add ((g.mb (g := fun x => (u x-u c)^2) (by fun_prop)).hi.cm (2*a))).le (g.mb bd.sq).hi fun x => by
    --> x : ℝ
    --> ⊢ gg a c x * (2 * w x * d x - w x ^ 2 - 2 * a * (u x - u c) ^ 2) + 2 * a * (gg a c x * (u x - u c) ^ 2) ≤ gg a c x * d x ^ 2
    have : 0 ≤ gg a c x * (d x-w x)^2 := mul_nonneg (exp_pos _).le (sq_nonneg _)
    linarith
  --> this : 0 + 2 * a * ∫ (x : ℝ), gg a c x * (u x - u c) ^ 2 ≤ ∫ (x : ℝ), gg a c x * d x ^ 2
  linarith
variable {α β : Type} [MeasureSpace α] [MeasureSpace β] (μ : Measure α) (ν : Measure β) [IsProbabilityMeasure μ] [IsProbabilityMeasure ν]
lemma varx {u : α → ℝ} (b : BM u) (c) : ∫ x, (u x-c)^2 ∂μ = ∫ x, u x^2 ∂μ - 2*c*∫ x, u x ∂μ + c^2 := by
  rw [icg (g := fun x => u x^2 - 2*c*u x + c^2) fun _ => by ring, integral_add, integral_sub, integral_const_mul]
  --> ⊢ ∫ (a : α), u a ^ 2 ∂μ - 2 * c * ∫ (a : α), u a ∂μ + ∫ (a : α), c ^ 2 ∂μ = …
  simp
  --> ⊢ Integrable (fun a => u a ^ 2) μ
  all_goals exact BM.int (by fun_prop) _
lemma BM.marg {u : α × β → ℝ} (b : BM u) : BM fun x => ∫ y, u (x,y) ∂ν := by
  obtain ⟨m,C,c⟩ := b
  --> m : Measurable u;  C : ℝ;  c : ∀ (x : α × β), |u x| ≤ C
  exact ⟨m.stronglyMeasurable.integral_prod_right'.measurable, _, fun x => norm_integral_le_of_norm_le_const (f := fun y => u (x,y)) (.of_forall fun y => c _)⟩
def Poi (u d : α → ℝ) := ∫ x, u x^2 ∂μ - (∫ x, u x ∂μ)^2 ≤ ∫ x, d x ∂μ
lemma poiT {u d e : α × β → ℝ} (b : BM u) (bd : BM d) (be : BM e) (p : ∀ y, Poi μ (fun x => u (x,y)) (fun x => d (x,y)))
    (q : ∀ x, Poi ν (fun y => u (x,y)) (fun y => e (x,y))) : Poi (μ.prod ν) u (fun z => d z + e z) := by
  let A (x) := ∫ y, u (x,y) ∂ν
  let B (y) := ∫ x, u (x,y) ∂μ
  have bA : BM A := b.marg ν
  have bB : BM B := (b.comp measurable_swap).marg μ
  have bv : BM fun z : α × β => u z - B z.2 := b.sub (bB.comp measurable_snd)
  have h1 : ∫ z, u z^2 ∂μ.prod ν - ∫ x, A x^2 ∂μ ≤ ∫ z, e z ∂μ.prod ν := by
    rw [integral_prod _ (b.sq.int _), integral_prod _ (be.int _), ← integral_sub ((b.sq.marg ν).int _) (bA.sq.int _)]
    --> ⊢ ∫ (a : α), ∫ (y : β), u (a, y) ^ 2 ∂ν - A a ^ 2 ∂μ ≤ ∫ (x : α), ∫ (y : β), e (x, y) ∂ν ∂μ
    exact integral_mono (((b.sq.marg ν).sub bA.sq).int _) ((be.marg ν).int _) q
  have h2 : ∫ z, (u z - B z.2)^2 ∂μ.prod ν ≤ ∫ z, d z ∂μ.prod ν := by
    rw [integral_prod_symm _ (bv.sq.int _), integral_prod_symm _ (bd.int _)]
    --> ⊢ ∫ (y : β), ∫ (x : α), (u (x, y) - B (x, y).2) ^ 2 ∂μ ∂ν ≤ ∫ (y : β), ∫ (x : α), d (x, y) ∂μ ∂ν
    refine integral_mono (bv.sq.int _).integral_prod_right (bd.int _).integral_prod_right fun y => le_trans ?_ (p y)
    --> y : β  ⊢ … ≤ ∫ (x : α), (fun x => u (x, y)) x ^ 2 ∂μ - (∫ (x : α), (fun x => u (x, y)) x ∂μ) ^ 2
    dsimp only; rw [varx μ (b.comp (by fun_prop))]; simp only [B]; /-> ⊢ ∫ (x : α), u (x, y) ^ 2 ∂μ - (2 * ∫ (x : α), u (x, y) ∂μ) * ∫ (x : α), u (x, y) ∂μ + (∫ (x : α), u (x, y) ∂μ) ^ 2 ≤ ∫ (x : α), u (x, y) ^ 2 ∂μ - (∫ (x : α), u (x, y) ∂μ) ^ 2 -/ linarith
  have h3 : ∫ x, (A x - ∫ y, B y ∂ν)^2 ∂μ ≤ ∫ z, (u z - B z.2)^2 ∂μ.prod ν := by
    rw [integral_prod _ (bv.sq.int _)]
    --> ⊢ ∫ (x : α), (A x - ∫ (y : β), B y ∂ν) ^ 2 ∂μ ≤ ∫ (x : α), ∫ (y : β), (u (x, y) - B (x, y).2) ^ 2 ∂ν ∂μ
    refine integral_mono (BM.int (by fun_prop) _) ((bv.sq.marg ν).int _) fun x => ?_
    --> x : α  ⊢ (A x - ∫ (y : β), B y ∂ν) ^ 2 ≤ ∫ (y : β), (u (x, y) - B (x, y).2) ^ 2 ∂ν
    have s : BM fun y => u (x,y) := b.comp (by fun_prop)
    have := (integral_nonneg fun _ => sq_nonneg _).trans_eq (varx ν (s.sub bB) (A x - ∫ y, B y ∂ν))
    --> this : 0 ≤ ∫ (x_1 : β), (u (x, x_1) - B x_1) ^ 2 ∂ν - 2 * (A x - ∫ (y : β), B y ∂ν) * ∫ (x_1 : β), u (x, x_1) - B x_1 ∂ν + (A x - ∫ (y : β), B y ∂ν) ^ 2
    rw [integral_sub (s.int _) (bB.int _)] at this
    --> this : 0 ≤ … - 2 * (A x - ∫ (y : β), B y ∂ν) * (∫ (a : β), u (x, a) ∂ν - ∫ (a : β), B a ∂ν) + (A x - ∫ (y : β), B y ∂ν) ^ 2
    simp only [A] at *; /-> bA : BM fun x => ∫ (y : β), u (x, y) ∂ν;  h1 : ∫ (z : α × β), u z ^ 2 ∂μ.prod ν - ∫ (x : α), (∫ (y : β), u (x, y) ∂ν) ^ 2 ∂μ ≤ ∫ (z : α × β), e z ∂μ.prod ν;  this : 0 ≤ … - 2 * (∫ (y : β), u (x, y) ∂ν - ∫ (y : β), B y ∂ν) * (∫ (a : β), u (x, a) ∂ν - ∫ (y : β), B y ∂ν) + (∫ (y : β), u (x, y) ∂ν - ∫ (y : β), B y ∂ν) ^ 2  ⊢ (∫ (y : β), u (x, y) ∂ν - ∫ (y : β), B y ∂ν) ^ 2 ≤ ∫ (y : β), (u (x, y) - B y) ^ 2 ∂ν -/ linarith
  rw [varx μ bA, show ∫ y, B y ∂ν = _ from (integral_prod_symm u (b.int _)).symm, show ∫ y, A y ∂μ = _ from (integral_prod u (b.int _)).symm] at h3
  --> h3 : ∫ (x : α), A x ^ 2 ∂μ - (2 * ∫ (z : α × β), u z ∂μ.prod ν) * ∫ (z : α × β), u z ∂μ.prod ν + (∫ (z : α × β), u z ∂μ.prod ν) ^ 2 ≤ …
  rw [Poi, integral_add (bd.int _) (be.int _)]; /-> ⊢ ∫ (x : α × β), u x ^ 2 ∂μ.prod ν - (∫ (x : α × β), u x ∂μ.prod ν) ^ 2 ≤ ∫ (a : α × β), d a ∂μ.prod ν + ∫ (a : α × β), e a ∂μ.prod ν -/ linarith
lemma gmeas {a} (h : 0 < a) (c) : ∃ μ : Measure ℝ, IsProbabilityMeasure μ ∧ ∀ f : ℝ → ℝ, ∫ x, f x ∂μ = (√(π/a))⁻¹ * ∫ x, gg a c x * f x := by
  obtain ⟨v,e⟩ : ∃ v : NNReal, (v:ℝ) = (2*a)⁻¹ := ⟨⟨_, by positivity⟩, rfl⟩
  refine ⟨gaussianReal c v, inferInstance, fun f => ?_⟩
  rw [integral_gaussianReal_eq_integral_smul (by rw [← NNReal.coe_ne_zero, e]; positivity), ← integral_const_mul]
  refine icg fun x => ?_
  rw [gaussianPDFReal, e, smul_eq_mul, ← mul_assoc, gg]; congr 3 <;> field_simp
def mk3 (p : ℝ × ℝ × ℝ) : Space := !₂[p.1,p.2.1,p.2.2]
lemma mp3 : MeasurePreserving mk3 := by
  convert (PiLp.volume_preserving_toLp (Fin 3)).comp ((volume_preserving_piFinSuccAbove (fun _ : Fin 3 => ℝ) 0).symm.comp
    ((MeasurePreserving.id volume).prod (volume_preserving_finTwoArrow ℝ).symm)) using 1
  · ext p i; fin_cases i <;> rfl
  all_goals rfl
lemma poincare {a} (h : 0 < a) (c) {u} (g : Gd u) :
    ∫ x, G3 a c x * u x^2 ≤ ip (G3 a c) u^2 / √(π/a)^3 + (2*a)⁻¹ * ∫ x, G3 a c x * ∑ k, DD k u x^2 := by
  choose μ pr e using gmeas h
  --> μ : ℝ → Measure ℝ;  pr : ∀ (c : ℝ), IsProbabilityMeasure (μ c)
  --> e : ∀ (c : ℝ) (f : ℝ → ℝ), ∫ (x : ℝ), f x ∂μ c = (√(π / a))⁻¹ * ∫ (x : ℝ), gg a c x * f x
  have s0 : 0 < √(π/a) := by positivity
  have P (c k) (l : ℝ → Space) (hl : ∀ x, l x = l 0 + x • ee k) : Poi (μ c) (fun x => u (l x)) (fun x => (2*a)⁻¹ * DD k u (l x)^2) := by
    have d (x) : HasDerivAt l (ee k) x := by
      rw [funext hl]; /-> ⊢ HasDerivAt (fun x => l 0 + x • ee k) (ee k) x -/ simpa using ((hasDerivAt_id' x).smul_const (ee k)).const_add (l 0)
    have m := (continuous_iff_continuousAt.2 fun x => (d x).continuousAt).measurable
    --> m : Measurable l
    have b := g.b.bm.comp m
    --> b : BM fun x => u (l x)
    have := poin1 h c (u := fun x => u (l x)) (d := fun x => DD k u (l x)) (fun x => (g.d _).hasFDerivAt.comp_hasDerivAt x (d x)) b ((g.k k).bm.comp m)
    --> this : ∫ (x : ℝ), gg a c x * (u (l x) - u (l c)) ^ 2 ≤ (2 * a)⁻¹ * ∫ (x : ℝ), gg a c x * DD k u (l x) ^ 2
    have := mul_le_mul_of_nonneg_left this (inv_pos.2 s0).le
    --> this : (√(π / a))⁻¹ * … ≤ (√(π / a))⁻¹ * ((2 * a)⁻¹ * …)
    rw [mul_left_comm, ← e, ← e, varx _ b] at this
    --> this : ∫ (x : ℝ), u (l x) ^ 2 ∂μ c - 2 * u (l c) * ∫ (x : ℝ), u (l x) ∂μ c + u (l c) ^ 2 ≤ (2 * a)⁻¹ * ∫ (x : ℝ), DD k u (l x) ^ 2 ∂μ c
    rw [Poi, integral_const_mul]; /-> ⊢ ∫ (x : ℝ), u (l x) ^ 2 ∂μ c - (∫ (x : ℝ), u (l x) ∂μ c) ^ 2 ≤ (2 * a)⁻¹ * ∫ (a : ℝ), DD k u (l a) ^ 2 ∂μ c -/ nlinarith [sq_nonneg (u (l c) - ∫ x, u (l x) ∂μ c)]
  have b := g.b.bm.comp mp3.measurable
  --> b : BM fun x => u (mk3 x)
  have d (k) := (BM.const (2*a)⁻¹).mul ((g.k k).bm.comp mp3.measurable).sq
  --> d : ∀ (k : Fin 3), BM fun x => (2 * a)⁻¹ * DD k u (mk3 x) ^ 2
  have Q := poiT (μ (c 0)) ((μ (c 1)).prod (μ (c 2))) b (d 0) ((d 1).add (d 2))
    (fun y => P _ 0 (fun x => mk3 (x,y)) fun x => by ext i; fin_cases i <;> simp [mk3,ee]) fun x =>
    poiT _ _ (b.comp (measurable_prodMk_left (x := x))) ((d 1).comp (measurable_prodMk_left (x := x))) ((d 2).comp (measurable_prodMk_left (x := x)))
    (fun z => P _ 1 (fun y => mk3 (x,y,z)) fun x => by ext i; /-> z x : ℝ;  i : Fin 3  ⊢ (mk3 (x✝, x, z)).ofLp i = (mk3 (x✝, 0, z) + x • ee 1).ofLp i -/ fin_cases i <;> simp [mk3,ee])
    (fun y => P _ 2 (fun z => mk3 (x,y,z)) fun x => by ext i; /-> y x : ℝ;  i : Fin 3  ⊢ (mk3 (x✝, y, x)).ofLp i = (mk3 (x✝, y, 0) + x • ee 2).ofLp i -/ fin_cases i <;> simp [mk3,ee])
  --> Q : Poi ((μ (c.ofLp 0)).prod ((μ (c.ofLp 1)).prod (μ (c.ofLp 2)))) (fun x => u (mk3 x)) fun z => (2 * a)⁻¹ * DD 0 u (mk3 z) ^ 2 + ((2 * a)⁻¹ * DD 1 u (mk3 z) ^ 2 + (2 * a)⁻¹ * DD 2 u (mk3 z) ^ 2)
  have I {f} (b : BM f) : ∫ z, f (mk3 z) ∂(μ (c 0)).prod ((μ (c 1)).prod (μ (c 2))) = (∫ x, G3 a c x * f x) / √(π/a)^3 := by
    have H := ((G3i h c).mb b).hi.mp mp3
    --> H : HI (fun x => G3 a c (mk3 x) * f (mk3 x)) (∫ (x : Space), G3 a c x * f x)
    have b := b.comp mp3.measurable
    --> b : BM fun x => f (mk3 x)
    rw [← H.e, integral_prod _ (b.int _), Measure.volume_eq_prod, integral_prod _ H.i, e, ← integral_const_mul, ← integral_div]
    --> ⊢ ∫ (a_1 : ℝ), (√(π / a))⁻¹ * (gg a (c.ofLp 0) a_1 * ∫ (y : ℝ × ℝ), f (mk3 (a_1, y)) ∂(μ (c.ofLp 1)).prod (μ (c.ofLp 2))) = ∫ (a_1 : ℝ), (∫ (y : ℝ × ℝ), G3 a c (mk3 (a_1, y)) * f (mk3 (a_1, y))) / √(π / a) ^ 3
    refine integral_congr_ae (H.i.prod_right_ae.mono fun x k => ?_)
    --> x : ℝ;  k : Integrable (fun y => G3 a c (mk3 (x, y)) * f (mk3 (x, y))) ℙ
    --> ⊢ (fun a_1 => …) x = (fun a_1 => …) x
    dsimp only
    --> ⊢ (√(π / a))⁻¹ * (gg a (c.ofLp 0) x * ∫ (y : ℝ × ℝ), f (mk3 (x, y)) ∂(μ (c.ofLp 1)).prod (μ (c.ofLp 2))) = (∫ (y : ℝ × ℝ), G3 a c (mk3 (x, y)) * f (mk3 (x, y))) / √(π / a) ^ 3
    rw [integral_prod _ ((b.comp measurable_prodMk_left).int _), Measure.volume_eq_prod, integral_prod _ k]
    --> ⊢ (√(π / a))⁻¹ * (gg a (c.ofLp 0) x * ∫ (x_1 : ℝ), ∫ (y : ℝ), f (mk3 (x, x_1, y)) ∂μ (c.ofLp 2) ∂μ (c.ofLp 1)) = (∫ (x_1 : ℝ) (y : ℝ), G3 a c (mk3 (x, x_1, y)) * f (mk3 (x, x_1, y))) / √(π / a) ^ 3
    simp only [e, ← integral_const_mul, ← integral_div]
    --> ⊢ ∫ (a_1 : ℝ) (a_2 : ℝ), (√(π / a))⁻¹ * (gg a (c.ofLp 0) x * ((√(π / a))⁻¹ * (gg a (c.ofLp 1) a_1 * ((√(π / a))⁻¹ * (gg a (c.ofLp 2) a_2 * f (mk3 (x, a_1, a_2))))))) = ∫ (a_1 : ℝ) (a_2 : ℝ), G3 a c (mk3 (x, a_1, a_2)) * f (mk3 (x, a_1, a_2)) / √(π / a) ^ 3
    exact icg fun y => icg fun z => by simp [G3e, mk3]; /-> y z : ℝ  ⊢ (√(π / a))⁻¹ * (gg a (c.ofLp 0) x * ((√(π / a))⁻¹ * (gg a (c.ofLp 1) y * ((√(π / a))⁻¹ * (gg a (c.ofLp 2) z * f !₂[x, y, z]))))) = gg a (c.ofLp 0) x * gg a (c.ofLp 1) y * gg a (c.ofLp 2) z * f !₂[x, y, z] / √(π / a) ^ 3 -/ ring
  rw [Poi, I g.b.bm.sq, I g.b.bm, icg (g := fun z => (2*a)⁻¹ * ∑ k, DD k u (mk3 z)^2) (f := fun z => _ + _) fun z => by rw [Fin.sum_univ_three]; ring,
    integral_const_mul, I (.sum fun k _ => (g.k k).bm.sq)] at Q
  --> Q : (∫ (x : Space), G3 a c x * u x ^ 2) / √(π / a) ^ 3 - ((∫ (x : Space), G3 a c x * u x) / √(π / a) ^ 3) ^ 2 ≤ (2 * a)⁻¹ * ((∫ (x : Space), G3 a c x * ∑ i, DD i u x ^ 2) / √(π / a) ^ 3)
  rw [ip]; field_simp at Q ⊢; /-> Q : a * ((∫ (x : Space), G3 a c x * u x ^ 2) * √(π / a) ^ 3 - (∫ (x : Space), G3 a c x * u x) ^ 2) * 2 ≤ √(π / a) ^ 3 * ∫ (x : Space), G3 a c x * ∑ x_1, DD x_1 u x ^ 2  ⊢ (∫ (x : Space), G3 a c x * u x ^ 2) * a * √(π / a) ^ 3 * 2 ≤ a * (∫ (x : Space), G3 a c x * u x) ^ 2 * 2 + √(π / a) ^ 3 * ∫ (x : Space), G3 a c x * ∑ x_1, DD x_1 u x ^ 2 -/ linarith
end Poincare
section Many
variable {N : ℕ} {ψ : (Fin N → Space) → ℝ}
def pd (i : Fin N) (k : Fin 3) (ψ : (Fin N → Space) → ℝ) (x : Fin N → Space) := fderiv ℝ ψ x (Pi.single i (ee k))
structure GN (ψ : (Fin N → Space) → ℝ) : Prop where
  c : ContDiff ℝ (⊤:ℕ∞) ψ
  b : BI ψ
  k : ∀ i k, BI (pd i k ψ)
lemma GN.d (h : GN ψ) : Differentiable ℝ ψ := h.c.differentiable (by simp)
lemma cpd (c : ContDiff ℝ (⊤:ℕ∞) ψ) (i k) : Continuous (pd i k ψ) := (c.continuous_fderiv (by simp)).clm_apply continuous_const
lemma GN.cs (c : ContDiff ℝ (⊤:ℕ∞) ψ) (s : HasCompactSupport ψ) : GN ψ :=
  ⟨c, .cs c.continuous s, fun i k => .cs (cpd c i k) (s.fderiv_apply ℝ _)⟩
lemma pdD (d : Differentiable ℝ ψ) (i k x) : pd i k ψ x = DD k (fun y => ψ (Function.update x i y)) (x i) := by
  have := ((d _).hasFDerivAt.comp (x i) (hasFDerivAt_update (𝕜 := ℝ) x (i := i) (x i))).fderiv
  --> this : fderiv ℝ (ψ ∘ Function.update x i) (x i) = fderiv ℝ ψ (Function.update x i (x i)) ∘SL ContinuousLinearMap.pi (Pi.single i (ContinuousLinearMap.id ℝ Space))
  rw [DD]; erw [this]; simp only [pd, Function.update_eq_self, ContinuousLinearMap.comp_apply]
  --> ⊢ (fderiv ℝ ψ x) (Pi.single i (ee k)) = (fderiv ℝ ψ x) ((ContinuousLinearMap.pi (Pi.single i (ContinuousLinearMap.id ℝ Space))) (ee k))
  congr 1; ext j : 1; /-> j : Fin N  ⊢ Pi.single i (ee k) j = (ContinuousLinearMap.pi (Pi.single i (ContinuousLinearMap.id ℝ Space))) (ee k) j -/ by_cases h : j = i <;> simp [h, Pi.single_apply]
def Ti (i : Fin N) (ψ : (Fin N → Space) → ℝ) := ∫ x, ∑ k, pd i k ψ x^2
lemma GN.ti (g : GN ψ) (i) : HI (fun x => ∑ k, pd i k ψ x^2) (Ti i ψ) := (BI.sum fun k _ => (g.k i k).sq).hi
lemma pdl (d : Differentiable ℝ ψ) (i k x) : HasDerivAt (fun t : ℝ => ψ (x + t • (Pi.single i (ee k) : Fin N → Space))) (pd i k ψ x) 0 :=
  (d x).hasFDerivAt.hasLineDerivAt _
instance haarN : (volume : Measure (Fin N → Space)).IsAddHaarMeasure := Measure.pi.isAddHaarMeasure _
def Rel' (i : Fin N) (y : (Fin N → Space) → Space) := ∃ (L : (Fin N → Space) →L[ℝ] Space) (c : Space), (∀ v, L (Pi.single i v) = v) ∧ y = fun x => L x - c
lemma relN (i : Fin N) (c) : Rel' i fun x => x i - c := ⟨.proj i, c, by simp, rfl⟩
lemma relE {i j : Fin N} (h : j ≠ i) : Rel' i fun x => x i - x j := ⟨.proj i - .proj (R := ℝ) (φ := fun _ => Space) j, 0, by simp [h], by simp⟩
lemma Rel'.ae {i : Fin N} {y} (h : Rel' i y) : ∀ᵐ x, 0 < ‖y x‖ := by
  obtain ⟨L,c,h,rfl⟩ := h
  --> L : (Fin N → Space) →L[ℝ] Space;  c : Space;  h : ∀ (v : Space), L (Pi.single i v) = v
  --> ⊢ ∀ᵐ (x : Fin N → Space), 0 < ‖(fun x => L x - c) x‖
  have := Measure.addHaar_submodule volume (LinearMap.ker L.toLinearMap) fun e => by
    --> e : (↑L).ker = ⊤  ⊢ False
    have : L (Pi.single i (ee 0)) = 0 := Submodule.eq_top_iff'.1 e _
    simp [h, ee] at this
  --> this : volume ↑(↑L).ker = 0
  rw [← measure_preimage_add_right _ (-Pi.single i c)] at this
  --> this : volume ((fun h => h + -Pi.single i c) ⁻¹' ↑(↑L).ker) = 0
  refine measure_mono_null (fun x k => ?_) this
  --> x : Fin N → Space;  k : x ∈ {x | (fun x => 0 < ‖(fun x => L x - c) x‖) x}ᶜ
  --> ⊢ x ∈ (fun h => h + -Pi.single i c) ⁻¹' ↑(↑L).ker
  simpa [h, sub_eq_add_neg] using k
lemma Rel'.c {i : Fin N} {y} (h : Rel' i y) : ContDiff ℝ (⊤:ℕ∞) y := by obtain ⟨L,c,h,rfl⟩ := h; /-> L : (Fin N → Space) →L[ℝ] Space;  c : Space;  h : ∀ (v : Space), L (Pi.single i v) = v  ⊢ ContDiff ℝ ↑⊤ fun x => L x - c -/ fun_prop
variable (c : ContDiff ℝ (⊤:ℕ∞) ψ) (s : HasCompactSupport ψ)
include c s
lemma csq {w : (Fin N → Space) → ℝ} (h : Continuous w) : BI fun x => w x * ψ x^2 :=
  .cs (h.mul (c.continuous.pow 2)) (s.mono fun x h k => h (by simp [k]))
lemma hardy {i : Fin N} {y} (h : Rel' i y) : ∃ a ≤ 4 * Ti i ψ, HI (fun x => (‖y x‖^2)⁻¹ * ψ x^2) a := by
  have g := GN.cs c s
  --> g : GN ψ
  have cy := h.c
  --> cy : ContDiff ℝ (↑⊤) y
  have A {e : ℝ} (he : 0 < e) : ∃ a ≤ 4 * Ti i ψ, HI (fun x => (‖y x‖^2+e)⁻¹ * ψ x^2) a := by
    have p (x) : 0 < ‖y x‖^2+e := by positivity
    have cq : ContDiff ℝ (⊤:ℕ∞) fun x => (‖y x‖^2+e)⁻¹ := ((cy.norm_sq ℝ).add contDiff_const).inv fun x => (p x).ne'
    let F (k x) := y x k * (‖y x‖^2+e)⁻¹ * ψ x^2
    have gF (k) : GN (F k) := .cs (((contDiff_euclidean.1 cy k).mul cq).mul (c.pow 2)) (s.mono fun x h k => h (by simp [F,k]))
    have Z (k) : HI (pd i k (F k)) 0 := ⟨((gF k).k i k).i, by
      --> k : Fin 3  ⊢ ∫ (x : Fin N → Space), pd i k (F k) x = 0
      simpa [pd] using integral_mul_fderiv_eq_neg_fderiv_mul_of_integrable (μ := volume) (f := fun _ => (1:ℝ)) (g := F k) (v := Pi.single i (ee k))
        (by simp) (((gF k).k i k).cm 1).i ((gF k).b.cm 1).i (by simp) fun x _ => (gF k).d x⟩
    have D (k x) : pd i k (F k) x = ((‖y x‖^2+e)⁻¹ - 2*y x k^2*(‖y x‖^2+e)⁻¹^2)*ψ x^2 + 2*y x k*(‖y x‖^2+e)⁻¹*ψ x*pd i k ψ x := by
      have l (t : ℝ) : y (x + t • (Pi.single i (ee k) : Fin N → Space)) = y x + t • ee k := by
        obtain ⟨L,c,h,rfl⟩ := h; simp [h]; /-> L : (Fin N → Space) →L[ℝ] Space;  c : Space;  h : ∀ (v : Space), L (Pi.single i v) = v;  cy : ContDiff ℝ ↑⊤ fun x => L x - c;  p : ∀ (x : Fin N → Space), 0 < ‖(fun x => L x - c) x‖ ^ 2 + e;  cq : ContDiff ℝ ↑⊤ fun x => (‖(fun x => L x - c) x‖ ^ 2 + e)⁻¹  ⊢ L x + t • ee k - c = L x - c + t • ee k -/ abel
      have m (t : ℝ) : (y x + t • ee k) k = y x k + t := by simp [ee]
      refine (pdl (gF k).d i k x).unique ?_
      --> ⊢ HasDerivAt (fun t => F k (x + t • Pi.single i (ee k))) (… + …) 0
      simp only [F,l,m]
      --> ⊢ HasDerivAt (fun t => ((y x).ofLp k + t) * (‖y x + t • ee k‖ ^ 2 + e)⁻¹ * ψ (x + t • Pi.single i (ee k)) ^ 2) … 0
      refine ((((hasDerivAt_id' 0).const_add _).fun_mul (((((hasDerivAt_id' (0:ℝ)).smul_const (ee k)).const_add (y x)).norm_sq.add_const e).fun_inv (by positivity))).fun_mul ((pdl g.d i k x).fun_pow 2)).congr_deriv ?_
      --> ⊢ (1 * (‖y x + 0 • ee k‖ ^ 2 + e)⁻¹ + ((y x).ofLp k + 0) * (-(2 * inner ℝ (y x + 0 • ee k) (1 • ee k)) / (‖y x + 0 • ee k‖ ^ 2 + e) ^ 2)) * ψ (x + 0 • Pi.single i (ee k)) ^ 2 + ((y x).ofLp k + 0) * (‖y x + 0 • ee k‖ ^ 2 + e)⁻¹ * (↑2 * ψ (x + 0 • Pi.single i (ee k)) ^ (2 - 1) * pd i k ψ x) = … + …
      simp [ee, EuclideanSpace.inner_single_right]; /-> ⊢ ((‖y x‖ ^ 2 + e)⁻¹ + (y x).ofLp k * (-(2 * (y x).ofLp k) / (‖y x‖ ^ 2 + e) ^ 2)) * ψ x ^ 2 + (y x).ofLp k * (‖y x‖ ^ 2 + e)⁻¹ * (2 * ψ x * pd i k ψ x) = ((‖y x‖ ^ 2 + e)⁻¹ - 2 * (y x).ofLp k ^ 2 * ((‖y x‖ ^ 2 + e) ^ 2)⁻¹) * ψ x ^ 2 + … -/ ring
    have H := (csq c s cq.continuous).hi
    --> H : HI (fun x => (‖y x‖ ^ 2 + e)⁻¹ * ψ x ^ 2) (∫ (x : Fin N → Space), (‖y x‖ ^ 2 + e)⁻¹ * ψ x ^ 2)
    refine ⟨_, ?_, H⟩
    --> ⊢ ∫ (x : Fin N → Space), (‖y x‖ ^ 2 + e)⁻¹ * ψ x ^ 2 ≤ 4 * Ti i ψ
    simpa using H.le (((g.ti i).cm 4).add ((HI.sum univ fun k _ => Z k).cm 2)) fun x => by
      --> x : Fin N → Space
      --> ⊢ (‖y x‖ ^ 2 + e)⁻¹ * ψ x ^ 2 ≤ 4 * ∑ k, pd i k ψ x ^ 2 + 2 * ∑ i_1, pd i i_1 (F i_1) x
      simp only [D, Fin.sum_univ_three]
      have r := inv_mul_cancel₀ (p x).ne'
      --> r : (‖y x‖ ^ 2 + e)⁻¹ * (‖y x‖ ^ 2 + e) = 1  ⊢ (long)
      generalize (‖y x‖^2+e)⁻¹ = q at r ⊢
      --> q : ℝ;  r : q * (‖y x‖ ^ 2 + e) = 1
      --> ⊢ q * ψ x ^ 2 ≤ 4 * (pd i 0 ψ x ^ 2 + pd i 1 ψ x ^ 2 + pd i 2 ψ x ^ 2) + 2 * ((q - 2 * (y x).ofLp 0 ^ 2 * q ^ 2) * ψ x ^ 2 + 2 * (y x).ofLp 0 * q * ψ x * pd i 0 ψ x + ((q - 2 * (y x).ofLp 1 ^ 2 * q ^ 2) * ψ x ^ 2 + 2 * (y x).ofLp 1 * q * ψ x * pd i 1 ψ x) + ((q - 2 * (y x).ofLp 2 ^ 2 * q ^ 2) * ψ x ^ 2 + 2 * (y x).ofLp 2 * q * ψ x * pd i 2 ψ x))
      rw [nsq] at r
      --> r : q * ((y x).ofLp 0 ^ 2 + (y x).ofLp 1 ^ 2 + (y x).ofLp 2 ^ 2 + e) = 1
      have z (k) := sq_nonneg (2*pd i k ψ x + y x k*q*ψ x)
      --> z : ∀ (k : Fin 3), 0 ≤ (2 * pd i k ψ x + (y x).ofLp k * q * ψ x) ^ 2
      have : 0 ≤ e*(q*ψ x)^2 := by positivity
      linear_combination z 0 + z 1 + z 2 + 5*this + 5*q*ψ x^2*r
  have t0 : 0 ≤ 4 * Ti i ψ := mul_nonneg (by norm_num) ((g.ti i).pos fun _ => by positivity)
  have := cy.continuous
  --> this : Continuous y
  have := c.continuous
  --> this : Continuous ψ
  have m : AEStronglyMeasurable fun x => (‖y x‖^2)⁻¹ * ψ x^2 := Measurable.aestronglyMeasurable (by fun_prop)
  have p : 0 ≤ᵐ[volume] fun x => (‖y x‖^2)⁻¹ * ψ x^2 := .of_forall fun x => by dsimp; /-> x : Fin N → Space  ⊢ 0 ≤ (‖y x‖ ^ 2)⁻¹ * ψ x ^ 2 -/ positivity
  have L : ∫⁻ x, .ofReal ((‖y x‖^2)⁻¹ * ψ x^2) ≤ .ofReal (4*Ti i ψ) := by
    refine le_trans (lintegral_congr_ae (h.ae.mono fun x k => ?_)).le ((lintegral_liminf_le (u := atTop) (f := fun (n : ℕ) x => .ofReal ((‖y x‖^2+1/(n+1))⁻¹ * ψ x^2)) (by fun_prop)).trans ?_)
    --> x : Fin N → Space;  k : 0 < ‖y x‖
    --> ⊢ … = liminf (fun i => ENNReal.ofReal ((‖y x‖ ^ 2 + 1 / (↑i + 1))⁻¹ * ψ x ^ 2)) atTop
    · refine (ENNReal.tendsto_ofReal ?_).liminf_eq.symm
      --> ⊢ Tendsto (fun i => (‖y x‖ ^ 2 + 1 / (↑i + 1))⁻¹ * ψ x ^ 2) atTop (𝓝 ((‖y x‖ ^ 2)⁻¹ * ψ x ^ 2))
      simpa using ((tendsto_one_div_add_atTop_nhds_zero_nat.const_add (‖y x‖^2)).inv₀ (by positivity)).mul_const (ψ x^2)
    --> ⊢ liminf (fun i => ∫⁻ (a : Fin N → Space), ENNReal.ofReal ((‖y a‖ ^ 2 + 1 / (↑i + 1))⁻¹ * ψ a ^ 2)) atTop ≤ ENNReal.ofReal (4 * Ti i ψ)
    · refine liminf_le_of_frequently_le' (.of_forall fun n => ?_)
      --> n : ℕ
      --> ⊢ ∫⁻ (a : Fin N → Space), ENNReal.ofReal ((‖y a‖ ^ 2 + 1 / (↑n + 1))⁻¹ * ψ a ^ 2) ≤ ENNReal.ofReal (4 * Ti i ψ)
      obtain ⟨a,l,H⟩ := A (e := 1/(n+1)) (by positivity)
      --> a : ℝ;  l : a ≤ 4 * Ti i ψ;  H : HI (fun x => (‖y x‖ ^ 2 + 1 / (↑n + 1))⁻¹ * ψ x ^ 2) a
      rw [← ofReal_integral_eq_lintegral_ofReal H.i (.of_forall fun x => by dsimp; positivity), H.e]
      --> ⊢ ENNReal.ofReal a ≤ ENNReal.ofReal (4 * Ti i ψ)
      exact ENNReal.ofReal_le_ofReal l
  exact ⟨_, ENNReal.toReal_le_of_le_ofReal t0 L, ⟨m, (hasFiniteIntegral_iff_ofReal p).2 (L.trans_lt ENNReal.ofReal_lt_top)⟩, integral_eq_lintegral_of_nonneg_ae p m⟩
lemma cbm {i : Fin N} {y} (h : Rel' i y) {G : ℝ → ℝ} (b : BM G) : BI fun x => G ‖y x‖ * ψ x^2 :=
  (b.comp h.c.continuous.norm.measurable).mi (GN.cs c s).b.sq
lemma cint {i : Fin N} {y} (h : Rel' i y) : HI (fun x => 1/‖y x‖ * ψ x^2) (∫ x, 1/‖y x‖ * ψ x^2) := by
  obtain ⟨a,_,H⟩ := hardy c s h
  --> a : ℝ;  left✝ : a ≤ 4 * Ti i ψ;  H : HI (fun x => (‖y x‖ ^ 2)⁻¹ * ψ x ^ 2) a
  have := h.c.continuous
  --> this : Continuous y
  have := c.continuous
  --> this : Continuous ψ
  refine ⟨(H.add (GN.cs c s).b.sq.hi).i.mono' (Measurable.aestronglyMeasurable (by fun_prop)) (.of_forall fun x => ?_), rfl⟩
  --> x : Fin N → Space  ⊢ ‖1 / ‖y x‖ * ψ x ^ 2‖ ≤ (‖y x‖ ^ 2)⁻¹ * ψ x ^ 2 + ψ x ^ 2
  rw [norm_of_nonneg (by positivity), ← inv_pow, one_div]
  --> ⊢ ‖y x‖⁻¹ * ψ x ^ 2 ≤ ‖y x‖⁻¹ ^ 2 * ψ x ^ 2 + ψ x ^ 2
  nlinarith [sq_nonneg ((‖y x‖⁻¹-1/2)*ψ x), sq_nonneg (ψ x)]
def Up' (G : ℝ → ℝ) (d : ℝ) := BM G ∧ 0 ≤ d ∧ ∀ r > 0, 1/r ≤ G r + d/r^2
def Lo' (G : ℝ → ℝ) := BM G ∧ ∀ r > 0, G r ≤ 1/r
lemma cup {i : Fin N} {y} (h : Rel' i y) {G d} (b : Up' G d) : ∫ x, 1/‖y x‖ * ψ x^2 ≤ (∫ x, G ‖y x‖ * ψ x^2) + 4*d*Ti i ψ := by
  obtain ⟨a,l,H⟩ := hardy c s h
  --> a : ℝ;  l : a ≤ 4 * Ti i ψ;  H : HI (fun x => (‖y x‖ ^ 2)⁻¹ * ψ x ^ 2) a
  have K := (cbm c s h b.1).hi.add (H.cm d)
  --> K : HI (fun x => G ‖y x‖ * ψ x ^ 2 + d * ((‖y x‖ ^ 2)⁻¹ * ψ x ^ 2)) ((∫ (x : Fin N → Space), G ‖y x‖ * ψ x ^ 2) + d * a)
  have := integral_mono_ae (cint c s h).i K.i (h.ae.mono fun x k => (mul_le_mul_of_nonneg_right (b.2.2 _ k) (sq_nonneg (ψ x))).trans_eq (by ring))
  --> this : ∫ (x : Fin N → Space), 1 / ‖y x‖ * ψ x ^ 2 ≤ ∫ (x : Fin N → Space), G ‖y x‖ * ψ x ^ 2 + d * ((‖y x‖ ^ 2)⁻¹ * ψ x ^ 2)
  rw [K.e] at this; /-> this : ∫ (x : Fin N → Space), 1 / ‖y x‖ * ψ x ^ 2 ≤ (∫ (x : Fin N → Space), G ‖y x‖ * ψ x ^ 2) + d * a -/ nlinarith [b.2.1]
lemma clo {i : Fin N} {y} (h : Rel' i y) {G} (b : Lo' G) : ∫ x, G ‖y x‖ * ψ x^2 ≤ ∫ x, 1/‖y x‖ * ψ x^2 :=
  integral_mono_ae (cbm c s h b.1).i (cint c s h).i (h.ae.mono fun x k => mul_le_mul_of_nonneg_right (b.2 _ k) (sq_nonneg (ψ x)))
end Many
structure Md where
  t : ℝ
  U : Space → ℝ
  V : ℝ → ℝ
  C : ℝ
  u : BM U
  v : BM V
section
variable {N : ℕ} {ψ : (Fin N → Space) → ℝ} (M : Md)
def Md.pot (x : Fin N → Space) := ∑ i, (∑ j ∈ Iio i, M.V ‖x i - x j‖ + M.U (x i)) + M.C
lemma Md.pb : BM (M.pot (N := N)) := (BM.sum fun i _ => (BM.sum fun j _ => M.v.comp (by fun_prop)).add (M.u.comp (by fun_prop))).add (.const _)
def Md.den (ψ : (Fin N → Space) → ℝ) (x) := M.t * ∑ i, ∑ k, pd i k ψ x^2 + M.pot x * ψ x^2
def Md.E (ψ : (Fin N → Space) → ℝ) := ∫ x, M.den ψ x
lemma Md.hi (g : GN ψ) : HI (M.den ψ) (M.E ψ) := (((BI.sum fun i _ => .sum fun k _ => (g.k i k).sq).cm _).add (M.pb.mi g.b.sq)).hi
lemma Md.ex (g : GN ψ) : M.E ψ = M.t * ∑ i, ∑ k, (∫ x, pd i k ψ x^2) + ∫ x, M.pot x * ψ x^2 :=
  (((HI.sum _ fun i _ => .sum _ fun k _ => (g.k i k).sq.hi).cm _).add (M.pb.mi g.b.sq).hi).e
lemma Md.sm (g : GN ψ) (c : ℝ) : M.E (fun x => c * ψ x) = c^2 * M.E ψ :=
  ((M.hi g).cm _).eq fun x => by
    --> ⊢ M.den (fun x => c * ψ x) x = c ^ 2 * M.den ψ x
    simp only [Md.den, pd, fderiv_const_mul (g.d x), ContinuousLinearMap.smul_apply, smul_eq_mul, mul_pow, ← mul_sum]; /-> ⊢ M.t * (c ^ 2 * ∑ i, ∑ i_1, (fderiv ℝ ψ x) (Pi.single i (ee i_1)) ^ 2) + M.pot x * (c ^ 2 * ψ x ^ 2) = c ^ 2 * (M.t * ∑ i, ∑ k, (fderiv ℝ ψ x) (Pi.single i (ee k)) ^ 2 + M.pot x * ψ x ^ 2) -/ ring
lemma Md.z : M.E (fun _ : Fin N → Space => 0) = 0 := by simp [Md.E, Md.den, pd]
lemma Md.cut (g : GN ψ) (h : M.E ψ < 0) : ∃ w : (Fin N → Space) → ℝ, (∀ (σ : Equiv.Perm (Fin N)) x, w (x ∘ σ) = w x) ∧
    ContDiff ℝ (⊤:ℕ∞) (fun x => w x * ψ x) ∧ HasCompactSupport (fun x => w x * ψ x) ∧ ∫ x, (w x * ψ x)^2 = 1 ∧ M.E (fun x => w x * ψ x) < 0 := by
  let b : ContDiffBump (0:Space) := ⟨1,2,by norm_num,by norm_num⟩
  let w (x : Fin N → Space) := ∏ i, b (x i)
  have c : ContDiff ℝ (⊤:ℕ∞) w := contDiff_prod fun i _ => b.contDiff.comp (by fun_prop)
  have s : HasCompactSupport w := .intro (isCompact_univ_pi fun _ => b.hasCompactSupport) fun x h => by
    --> x : Fin N → Space;  h : x ∉ Set.univ.pi fun x => tsupport ↑b  ⊢ w x = 0
    obtain ⟨i,h⟩ := not_forall.1 (Set.mem_univ_pi.not.1 h)
    --> i : Fin N;  h : x i ∉ tsupport ↑b
    exact prod_eq_zero (mem_univ i) (image_eq_zero_of_notMem_tsupport h)
  have w0 : w 0 = 1 := prod_eq_one fun i _ => b.one_of_mem_closedBall (by simp [b])
  have gw := GN.cs c s
  --> gw : GN w
  let f (t : ℝ) (x) := w (t • x) * ψ x
  have cf (t) : ContDiff ℝ (⊤:ℕ∞) (f t) := (c.comp (by fun_prop)).mul g.c
  have D (t i k x) : pd i k (f t) x = t * (pd i k w (t • x) * ψ x) + w (t • x) * pd i k ψ x := by
    have := (((gw.d _).hasFDerivAt.comp x ((hasFDerivAt_id x).const_smul t)).mul (g.d x).hasFDerivAt).fderiv
    --> this : fderiv ℝ (w ∘ (t • id) * ψ) x = (w ∘ (t • id)) x • fderiv ℝ ψ x + ψ x • fderiv ℝ w ((t • id) x) ∘SL (t • ContinuousLinearMap.id ℝ (Fin N → Space))
    rw [pd]; erw [this]; simp [pd]; /-> ⊢ w (t • x) * (fderiv ℝ ψ x) (Pi.single i (ee k)) + ψ x * (t * (fderiv ℝ w (t • x)) (Pi.single i (ee k))) = t * ((fderiv ℝ w (t • x)) (Pi.single i (ee k)) * ψ x) + w (t • x) * (fderiv ℝ ψ x) (Pi.single i (ee k)) -/ ring
  have K {a v : (Fin N → Space) → ℝ} (ca : Continuous a) (ba : BM a) (bv : BI v) :
      ∃ I : ℝ → ℝ, Continuous I ∧ ∀ t : ℝ, HI (fun x => a (t • x) * v x) (I t) := by
    have H (t : ℝ) := ((ba.comp (measurable_const_smul t)).mi bv).hi
    --> H : ∀ (t : ℝ), HI (fun x => a (t • x) * v x) (∫ (x : Fin N → Space), a (t • x) * v x)
    obtain ⟨C,k⟩ := ba.b
    --> C : ℝ;  k : ∀ (x : Fin N → Space), |a x| ≤ C
    exact ⟨_, continuous_of_dominated (fun t => (H t).i.1) (fun t => .of_forall fun x => by
      --> t : ℝ;  x : Fin N → Space  ⊢ ‖a (t • x) * v x‖ ≤ C * ‖v x‖
      rw [norm_mul]; exact mul_le_mul_of_nonneg_right (k _) (norm_nonneg _)) (bv.i.norm.const_mul C) (.of_forall fun x => by fun_prop), H⟩
  choose A cA hA using fun i k => K ((cpd c i k).fun_pow 2) (gw.k i k).bm.sq g.b.sq
  --> A : Fin N → Fin 3 → ℝ → ℝ;  cA : ∀ (i : Fin N) (k : Fin 3), Continuous (A i k)
  --> hA : ∀ (i : Fin N) (k : Fin 3) (t : ℝ), HI (fun x => pd i k w (t • x) ^ 2 * ψ x ^ 2) (A i k t)
  choose B cB hB using fun i k => K ((cpd c i k).fun_mul c.continuous) ((gw.k i k).bm.mul gw.b.bm) (g.b.mul (g.k i k))
  --> B : Fin N → Fin 3 → ℝ → ℝ;  cB : ∀ (i : Fin N) (k : Fin 3), Continuous (B i k)
  --> hB : ∀ (i : Fin N) (k : Fin 3) (t : ℝ), HI (fun x => pd i k w (t • x) * w (t • x) * (ψ x * pd i k ψ x)) (B i k t)
  choose C cC hC using fun i k => K (c.continuous.fun_pow 2) gw.b.bm.sq (g.k i k).sq
  --> C : Fin N → Fin 3 → ℝ → ℝ;  cC : ∀ (i : Fin N) (k : Fin 3), Continuous (C i k)
  --> hC : ∀ (i : Fin N) (k : Fin 3) (t : ℝ), HI (fun x => w (t • x) ^ 2 * pd i k ψ x ^ 2) (C i k t)
  obtain ⟨P,cP,hP⟩ := K (c.continuous.fun_pow 2) gw.b.bm.sq (M.pb.mi g.b.sq)
  --> P : ℝ → ℝ;  cP : Continuous P
  --> hP : ∀ (t : ℝ), HI (fun x => w (t • x) ^ 2 * (M.pot x * ψ x ^ 2)) (P t)
  have E (t) : M.E (f t) = _ := (((HI.sum univ fun i _ => .sum univ fun k _ => (((hA i k t).cm (t^2)).add ((hB i k t).cm (2*t))).add (hC i k t)).cm M.t).add (hP t)).eq fun x => by
    --> t : ℝ;  x : Fin N → Space
    --> ⊢ M.den (f t) x = M.t * ∑ i, ∑ i_1, (t ^ 2 * (pd i i_1 w (t • x) ^ 2 * ψ x ^ 2) + 2 * t * (pd i i_1 w (t • x) * w (t • x) * (ψ x * pd i i_1 ψ x)) + w (t • x) ^ 2 * pd i i_1 ψ x ^ 2) + w (t • x) ^ 2 * (M.pot x * ψ x ^ 2)
    simp only [Md.den, D]; congr 1; sring; simp only [f]; /-> ⊢ M.pot x * (w (t • x) * ψ x) ^ 2 = w (t • x) ^ 2 * (M.pot x * ψ x ^ 2) -/ ring
  --> E : ∀ (t : ℝ), M.E (f t) = M.t * ∑ i, ∑ i_1, (t ^ 2 * A i i_1 t + 2 * t * B i i_1 t + C i i_1 t) + P t
  have ce : Continuous fun t => M.E (f t) := by simp only [E]; /-> ⊢ Continuous fun t => M.t * ∑ i, ∑ i_1, (t ^ 2 * A i i_1 t + 2 * t * B i i_1 t + C i i_1 t) + P t -/ fun_prop
  obtain ⟨t,t0,l⟩ := ((ce.tendsto 0).eventually_lt_const (u := 0) (by simpa [f,w0] using h)).exists_gt
  --> t : ℝ;  t0 : 0 < t;  l : M.E (f t) < 0
  have sf : HasCompactSupport (f t) := (s.comp_smul t0.ne').mul_right
  have gf := GN.cs (cf t) sf
  --> gf : GN (f t)
  obtain ⟨x,hx⟩ : ∃ x, f t x ≠ 0 := by
    by_contra! k; rw [funext k, M.z] at l; /-> l : 0 < 0;  k : ∀ (x : Fin N → Space), f t x = 0  ⊢ False -/ exact l.false
  have p : 0 < ∫ x, f t x^2 := integral_pos_of_integrable_nonneg_nonzero (x := x) ((cf t).continuous.pow 2) gf.b.sq.i (fun _ => sq_nonneg _) (pow_ne_zero _ hx)
  refine ⟨fun x => (√(∫ x, f t x^2))⁻¹ * w (t • x), fun σ x => by simp only [w, Pi.smul_apply, Function.comp_apply]; rw [Equiv.prod_comp σ fun i => b (t • x i)], ?_⟩
  --> ⊢ (ContDiff ℝ ↑⊤ fun x => (fun x => (√(∫ (x : Fin N → Space), f t x ^ 2))⁻¹ * w (t • x)) x * ψ x) ∧ (HasCompactSupport fun x => (fun x => (√(∫ (x : Fin N → Space), f t x ^ 2))⁻¹ * w (t • x)) x * ψ x) ∧ ∫ (x : Fin N → Space), ((fun x => (√(∫ (x : Fin N → Space), f t x ^ 2))⁻¹ * w (t • x)) x * ψ x) ^ 2 = 1 ∧ (M.E fun x => (fun x => (√(∫ (x : Fin N → Space), f t x ^ 2))⁻¹ * w (t • x)) x * ψ x) < 0
  simp only [mul_assoc]
  --> ⊢ (ContDiff ℝ ↑⊤ fun x => … * (w (t • x) * ψ x)) ∧ (HasCompactSupport fun x => … * (w (t • x) * ψ x)) ∧ ∫ (x : Fin N → Space), (… * (w (t • x) * ψ x)) ^ 2 = 1 ∧ (M.E fun x => … * (w (t • x) * ψ x)) < 0
  refine ⟨contDiff_const.mul (cf t), sf.mul_left, ((gf.b.sq.hi.cm ((√(∫ x, f t x^2))⁻¹^2)).eq fun x => mul_pow _ _ _).trans ?_, (M.sm gf (√(∫ x, f t x^2))⁻¹).trans_lt (mul_neg_of_pos_of_neg (pow_pos (inv_pos.2 (sqrt_pos.2 p)) 2) l)⟩
  --> ⊢ (√(∫ (x : Fin N → Space), f t x ^ 2))⁻¹ ^ 2 * ∫ (x : Fin N → Space), f t x ^ 2 = 1
  rw [inv_pow, sq_sqrt p.le, inv_mul_cancel₀ p.ne']
end
end
noncomputable section
open MeasureTheory Finset Real
section Spin
open Equiv
variable {N n : ℕ}
instance sfX : SigmaFinite (volume : Measure XS) := Measure.prod.instSigmaFinite
instance sfN : SigmaFinite (volume : Measure (Fin N → XS)) := @Measure.pi.sigmaFinite _ _ _ _ _ fun _ => sfX
instance sfXX : SigmaFinite (volume : Measure (XS × XS)) := Measure.prod.instSigmaFinite
def zp (s : Fin N → Bool) (x : Fin N → Space) : Fin N → XS := fun i => (x i, s i)
def sp (F : (Fin N → XS) → ℝ) (s : Fin N → Bool) (x : Fin N → Space) := F (zp s x)
lemma mpZ : MeasurePreserving fun z : Fin N → XS => (fun i => (z i).1, fun i => (z i).2) :=
  volume_measurePreserving_arrowProdEquivProdArrow Space Bool (Fin N)
lemma spH {F : (Fin N → XS) → ℝ} (h : ∀ s, BI (sp F s)) : BI F ∧ HI F (∑ s, ∫ x, sp F s x) := by
  have b (s : Fin N → Bool) : BI fun t => if t = s then (1:ℝ) else 0 := ⟨⟨.of_discrete, 1, fun t => by split_ifs <;> simp⟩, .of_finite⟩
  refine ⟨(BI.sum (s := univ) fun s _ => ((h s).ten (b s)).mp mpZ).of fun z => by simp; /-> z : Fin N → XS  ⊢ F z = sp F (fun i => (z i).2) fun i => (z i).1 -/ rfl,
    (HI.sum univ fun s _ => ((h s).hi.ten (b s).hi).mp mpZ).of (fun z => by simp; rfl) ?_⟩
  --> ⊢ ∑ s, ∫ (x : Fin N → Space), sp F s x = ∑ i, (∫ (x : Fin N → Space), sp F i x) * ∫ (x : Fin N → Bool), if x = i then 1 else 0
  scg; rw [integral_fintype (b _).i]; /-> x✝¹ : Fin N → Bool;  x✝ : x✝¹ ∈ univ  ⊢ ∫ (x : Fin N → Space), sp F x✝¹ x = (∫ (x : Fin N → Space), sp F x✝¹ x) * ∑ x, volume.real {x} • if x = x✝¹ then 1 else 0 -/ simp [Measure.real, volume_pi]
def dX (i : Fin N) (k) (F : (Fin N → XS) → ℝ) (z : Fin N → XS) := DD k (fun y => F (Function.update z i (y,(z i).2))) (z i).1
lemma dXp {F : (Fin N → XS) → ℝ} {s} (d : Differentiable ℝ (sp F s)) (i k x) : dX i k F (zp s x) = pd i k (sp F s) x := by
  rw [pdD d, dX]; congr 1; ext y; rw [sp]; congr 1; ext j : 1
  --> y : Space;  j : Fin N
  --> ⊢ Function.update (zp s x) i (y, (zp s x i).2) j = zp s (Function.update x i y) j
  by_cases h : j = i <;> simp [zp,h]
lemma dXb {F : (Fin N → XS) → ℝ} (g : ∀ s, GN (sp F s)) (i k) : BI (dX i k F) := (spH (F := dX i k F) fun s => ((g s).k i k).of (dXp (g s).d i k)).1
lemma sgq (σ : Perm (Fin N)) (x : ℝ) : (sg σ * x)^2 = x^2 := by rw [mul_pow, sq, sgs, one_mul]
lemma dXs {F : (Fin N → XS) → ℝ} (a : Anti F) (σ : Perm (Fin N)) (i k z) : dX i k F (z ∘ σ) = sg σ * dX (σ i) k F z := by
  simp only [dX, ← Function.update_comp_eq_of_injective z σ.injective, a σ, DD]
  --> ⊢ (fderiv ℝ (fun y => sg σ * F (Function.update z (σ i) (y, ((z ∘ ⇑σ) i).2))) ((z ∘ ⇑σ) i).1) (ee k) = sg σ * (fderiv ℝ (fun y => F (Function.update z (σ i) (y, (z (σ i)).2))) (z (σ i)).1) (ee k)
  exact congrArg (fun f : Space → Space →L[ℝ] ℝ => f (z (σ i)).1 (ee k)) (fderiv_const_smul_field (𝕜 := ℝ) (f := fun y => F (Function.update z (σ i) (y,(z (σ i)).2))) (sg σ))
lemma halfsum (f : Fin N → Fin N → ℝ) (h : ∀ i j, f i j = f j i) : ∑ i, ∑ j ∈ Iio i, f i j = (∑ i, ∑ j, f i j - ∑ i, f i i)/2 := by
  have e (i j) : f i j = (if j < i then f i j else 0) + (if i < j then f j i else 0) + if i = j then f i i else 0 := by
    have := h i j; grind
  rw [sum_congr rfl fun i _ => sum_congr (s₁ := univ) rfl fun j _ => e i j]
  simp only [sum_add_distrib]; rw [sum_comm (f := fun i j => if i < j then f j i else 0)]
  simp [← filter_gt_eq_Iio, sum_filter]
lemma ex2 {i j : Fin (n+2)} (h : i ≠ j) : ∃ σ : Perm (Fin (n+2)), σ 0 = i ∧ σ 1 = j :=
  ⟨swap 0 i * swap 1 (swap 0 i j), by have : (0 : Fin (n+2)) ≠ 1 := by simp
                                      simp only [Perm.mul_apply, swap_apply_def]; grind, by simp⟩
def Md.Den (M : Md) (F : (Fin N → XS) → ℝ) (z : Fin N → XS) := M.t * ∑ i, ∑ k, dX i k F z^2 + M.pot (fun i => (z i).1) * F z^2
def one' (t : ℝ) (U : Space → ℝ) (F : (Fin (n+2) → XS) → ℝ) := t * ∑ k, (∫ z, dX 0 k F z^2) + ∫ z, U (z 0).1 * F z^2
def two' (V : ℝ → ℝ) (F : (Fin (n+2) → XS) → ℝ) := ∫ z, V ‖(z 0).1 - (z 1).1‖ * F z^2
def Md.R (M : Md) (F : (Fin (n+2) → XS) → ℝ) := (n+2) * one' M.t M.U F + (n+2)*(n+1)/2 * two' M.V F + M.C * ip F F
lemma oneH {F : (Fin (n+2) → XS) → ℝ} (g : ∀ s, GN (sp F s)) (t) {U} (u : BM U) : HI (fun z => t * ∑ k, dX 0 k F z^2 + U (z 0).1 * F z^2) (one' t U F) :=
  ((HI.sum univ fun k _ => (dXb g 0 k).sq.hi).cm t).add ((u.comp (by fun_prop)).mi (spH fun s => (g s).b).1.sq).hi
lemma twoH {F : (Fin (n+2) → XS) → ℝ} (b : BI F) {V : ℝ → ℝ} (v : BM V) : HI (fun z => V ‖(z 0).1 - (z 1).1‖ * F z^2) (two' V F) :=
  ((v.comp (by fun_prop)).mi b.sq).hi
lemma Md.red (M : Md) {F : (Fin (n+2) → XS) → ℝ} (a : Anti F) (g : ∀ s, GN (sp F s)) (s0 : Fin (n+2) → Bool)
    (o : ∀ s x, sp F s x ≠ 0 → ∃ σ : Perm (Fin (n+2)), s = s0 ∘ σ) : M.E (sp F s0) < 0 ↔ M.R F < 0 := by
  have b := (spH fun s => (g s).b).1
  --> b : BI F
  have e (s x) : sp (M.Den F) s x = M.den (sp F s) x := by
    rw [sp]; simp only [Md.Den, dXp (g s).d]; /-> ⊢ M.t * ∑ x_1, ∑ x_2, pd x_1 x_2 (sp F s) x ^ 2 + (M.pot fun i => (zp s x i).1) * F (zp s x) ^ 2 = M.den (sp F s) x -/ rfl
  have H := (spH (F := M.Den F) fun s => (((BI.sum fun i _ => .sum fun k _ => ((g s).k i k).sq).cm _).add (M.pb.mi (g s).b.sq)).of (e s)).2.e
  --> H : ∫ (x : Fin (n + 2) → XS), M.Den F x = ∑ s, ∫ (x : Fin (n + 2) → Space), sp (M.Den F) s x
  have h1 (i) := (oneH g M.t M.u).mp (mpP (swap 0 i))
  --> h1 : ∀ (i : Fin (n + 2)), HI (fun x => M.t * ∑ k, dX 0 k F (x ∘ ⇑(swap 0 i)) ^ 2 + M.U ((x ∘ ⇑(swap 0 i)) 0).1 * F (x ∘ ⇑(swap 0 i)) ^ 2) (one' M.t M.U F)
  have h2 (i j) (h : j ∈ Iio i) : HI (fun z => M.V ‖(z i).1 - (z j).1‖ * F z^2) (two' M.V F) := by
    obtain ⟨σ,p,q⟩ := ex2 (mem_Iio.1 h).ne'
    --> σ : Perm (Fin (n + 2));  p : σ 0 = i;  q : σ 1 = j
    simpa [a σ, sgq, p, q] using (twoH b M.v).mp (mpP σ)
  have R : M.R F = ∑ s, M.E (sp F s) := by
    simp only [e] at H; refine Eq.trans ?_ H
    --> H : ∫ (x : Fin (n + 2) → XS), M.Den F x = ∑ x, ∫ (x_1 : Fin (n + 2) → Space), M.den (sp F x) x_1
    --> ⊢ M.R F = ∫ (x : Fin (n + 2) → XS), M.Den F x
    rw [(((HI.sum univ fun i _ => h1 i).add (.sum univ fun i _ => .sum _ (h2 i))).add ((b.h b).cm M.C)).eq fun z => by
      --> z : Fin (n + 2) → XS
      --> ⊢ M.Den F z = ∑ i, (M.t * ∑ k, dX 0 k F (z ∘ ⇑(swap 0 i)) ^ 2 + M.U ((z ∘ ⇑(swap 0 i)) 0).1 * F (z ∘ ⇑(swap 0 i)) ^ 2) + ∑ i, ∑ i_1 < i, M.V ‖(z i).1 - (z i_1).1‖ * F z ^ 2 + M.C * (F z * F z)
      simp only [Md.Den, Md.pot, dXs a, a _ _, sgq, Function.comp_apply, swap_apply_left, sum_add_distrib, ← mul_sum, ← sum_mul]; /-> ⊢ M.t * ∑ i, ∑ k, dX i k F z ^ 2 + (∑ x, ∑ x_1 < x, M.V ‖(z x).1 - (z x_1).1‖ + ∑ x, M.U (z x).1 + M.C) * F z ^ 2 = M.t * ∑ i, ∑ k, dX i k F z ^ 2 + (∑ x, M.U (z x).1) * F z ^ 2 + (∑ i, ∑ i_1 < i, M.V ‖(z i).1 - (z i_1).1‖) * F z ^ 2 + M.C * (F z * F z) -/ ring,
      halfsum _ fun _ _ => rfl]
    --> ⊢ M.R F = ∑ i, one' M.t M.U F + (∑ i, ∑ j, two' M.V F - ∑ i, two' M.V F) / 2 + M.C * ip F F
    simp [Md.R]; /-> ⊢ (↑n + 2) * (↑n + 1) / 2 * two' M.V F = ((↑n + 2) * ((↑n + 2) * two' M.V F) - (↑n + 2) * two' M.V F) / 2 -/ ring
  have S (σ : Perm (Fin (n+2))) (z) : M.Den F (z ∘ σ) = M.Den F z := by
    simp only [Md.Den, Md.pot, dXs a, a _ _, sgq, sum_add_distrib, Function.comp_apply]
    --> ⊢ M.t * ∑ x, ∑ x_1, dX (σ x) x_1 F z ^ 2 + (∑ x, ∑ x_1 < x, M.V ‖(z (σ x)).1 - (z (σ x_1)).1‖ + ∑ x, M.U (z (σ x)).1 + M.C) * F z ^ 2 = M.t * ∑ i, ∑ k, dX i k F z ^ 2 + (∑ x, ∑ x_1 < x, M.V ‖(z x).1 - (z x_1).1‖ + ∑ x, M.U (z x).1 + M.C) * F z ^ 2
    rw [halfsum _ fun _ _ => by rw [norm_sub_rev], halfsum _ fun _ _ => by rw [norm_sub_rev]]
    --> ⊢ … + ((∑ i, ∑ j, M.V ‖(z (σ i)).1 - (z (σ j)).1‖ - ∑ i, M.V ‖(z (σ i)).1 - (z (σ i)).1‖) / 2 + ∑ x, M.U (z (σ x)).1 + M.C) * F z ^ 2 = M.t * ∑ i, ∑ k, dX i k F z ^ 2 + ((∑ i, ∑ j, M.V ‖(z i).1 - (z j).1‖ - ∑ i, M.V ‖(z i).1 - (z i).1‖) / 2 + ∑ x, M.U (z x).1 + M.C) * F z ^ 2
    simp only [sub_self]
    --> ⊢ … + ((… - ∑ x, M.V ‖0‖) / 2 + ∑ x, M.U (z (σ x)).1 + M.C) * F z ^ 2 = M.t * ∑ i, ∑ k, dX i k F z ^ 2 + ((∑ i, ∑ j, M.V ‖(z i).1 - (z j).1‖ - ∑ x, M.V ‖0‖) / 2 + ∑ x, M.U (z x).1 + M.C) * F z ^ 2
    rw [σ.sum_comp (univ) (fun i => ∑ k, dX i k F z^2) (by simp), Equiv.sum_comp σ (fun i => M.U (z i).1),
      Fintype.sum_equiv σ (fun i => ∑ j, M.V ‖(z (σ i)).1 - (z (σ j)).1‖) (fun i => ∑ j, M.V ‖(z i).1 - (z j).1‖) fun i => Equiv.sum_comp σ fun j => M.V ‖(z (σ i)).1 - (z j).1‖]
  have O (s) : M.E (sp F s) = 0 ∨ M.E (sp F s) = M.E (sp F s0) := by
    by_cases! h : ∀ x, sp F s x = 0
    --> h : ∀ (x : Fin (n + 2) → Space), sp F s x = 0
    · left; /-> ⊢ M.E (sp F s) = 0 -/ rw [funext h, M.z]
    --> h : ∃ x, sp F s x ≠ 0
    obtain ⟨x,h⟩ := h; obtain ⟨σ,rfl⟩ := o s x h
    --> x : Fin (n + 2) → Space;  σ : Perm (Fin (n + 2));  h : sp F (s0 ∘ ⇑σ) x ≠ 0
    --> ⊢ M.E (sp F (s0 ∘ ⇑σ)) = 0 ∨ M.E (sp F (s0 ∘ ⇑σ)) = M.E (sp F s0)
    right; rw [Md.E, ← iP σ]; /-> ⊢ ∫ (x : Fin (n + 2) → Space), M.den (sp F (s0 ∘ ⇑σ)) (x ∘ ⇑σ) = M.E (sp F s0) -/ exact icg fun x => by rw [← e, ← e]; /-> h : sp F (s0 ∘ ⇑σ) x✝ ≠ 0  ⊢ sp (M.Den F) (s0 ∘ ⇑σ) (x ∘ ⇑σ) = sp (M.Den F) s0 x -/ exact S σ (zp s0 x)
  rw [R]; constructor
  --> ⊢ M.E (sp F s0) < 0 → ∑ s, M.E (sp F s) < 0
  · exact fun h => sum_neg' (fun s _ => by cases O s <;> linarith) ⟨s0, mem_univ _, h⟩
  --> ⊢ ∑ s, M.E (sp F s) < 0 → M.E (sp F s0) < 0
  · contrapose!; /-> ⊢ 0 ≤ M.E (sp F s0) → 0 ≤ ∑ s, M.E (sp F s) -/ exact fun h => sum_nonneg fun s _ => by cases O s <;> linarith
def s0 (up : ℕ) (i : Fin N) : Bool := i.val < up
lemma pauliP {up} {ψ : (Fin N → Space) → ℝ} (p : Pauli up ψ) (σ : Perm (Fin N)) (h : ∀ i, s0 up (σ i) = s0 up i) (x) : ψ (x ∘ σ) = sg σ * ψ x := by
  induction' e : σ.support.card using Nat.strong_induction_on with m ih generalizing σ x
  --> m : ℕ
  --> ih : ∀ m_1 < m, ∀ (σ : Perm (Fin N)), (∀ (i : Fin N), s0 up (σ i) = s0 up i) → ∀ (x : Fin N → Space), #σ.support = m_1 → ψ (x ∘ ⇑σ) = sg σ * ψ x
  --> e : #σ.support = m
  by_cases! k : ∀ i, σ i = i
  --> k : ∀ (i : Fin N), σ i = i
  · obtain rfl : σ = 1 := Equiv.ext k
    --> ⊢ ψ (x ∘ ⇑1) = sg 1 * ψ x
    simp [sg]
  --> k : ∃ i, σ i ≠ i
  obtain ⟨i,k⟩ := k
  --> i : Fin N;  k : σ i ≠ i
  have := ih _ (e ▸ Perm.card_support_swap_mul k) (swap i (σ i) * σ) (fun j => by
    --> j : Fin N  ⊢ s0 up ((swap i (σ i) * σ) j) = s0 up j
    have := h i; have := h j; simp only [Perm.mul_apply, swap_apply_def]; grind) (x ∘ swap i (σ i)) rfl
  --> this : ψ ((x ∘ ⇑(swap i (σ i))) ∘ ⇑(swap i (σ i) * σ)) = sg (swap i (σ i) * σ) * ψ (x ∘ ⇑(swap i (σ i)))
  rw [p _ _ k.symm (by simpa [s0] using (h i).symm), sgm, sgw k.symm] at this
  --> this : ψ ((x ∘ ⇑(swap i (σ i))) ∘ ⇑(swap i (σ i) * σ)) = -1 * sg σ * -ψ x
  simpa [Function.comp_def] using this
lemma Md.lift (M : Md) (H : ∀ F : (Fin (n+2) → XS) → ℝ, Anti F → (∀ s, GN (sp F s)) → (∀ s, HasCompactSupport (sp F s)) → 0 ≤ M.R F)
    {up} {ψ : (Fin (n+2) → Space) → ℝ} (p : Pauli up ψ) (c : ContDiff ℝ (⊤:ℕ∞) ψ) (k : HasCompactSupport ψ) : 0 ≤ M.E ψ := by
  let w (s : Fin (n+2) → Bool) : ℝ := if s = s0 up then 1 else 0
  let F (z : Fin (n+2) → XS) := ∑ σ : Perm (Fin (n+2)), sg σ * w (fun i => (z (σ i)).2) * ψ fun i => (z (σ i)).1
  have e (s) : sp F s = fun x => ∑ σ : Perm (Fin (n+2)), sg σ * w (s ∘ σ) * ψ (x ∘ σ) := rfl
  have a : Anti F := fun τ z => by
    --> τ : Perm (Fin (n + 2));  z : Fin (n + 2) → XS  ⊢ F (z ∘ ⇑τ) = sg τ * F z
    simp only [F, mul_sum]; refine Fintype.sum_equiv (Equiv.mulLeft τ) _ _ fun σ => ?_
    --> σ : Perm (Fin (n + 2))
    --> ⊢ ((sg σ * w fun i => ((z ∘ ⇑τ) (σ i)).2) * ψ fun i => ((z ∘ ⇑τ) (σ i)).1) = sg τ * ((sg ((Equiv.mulLeft τ) σ) * w fun i => (z (((Equiv.mulLeft τ) σ) i)).2) * ψ fun i => (z (((Equiv.mulLeft τ) σ) i)).1)
    simp [sgm, ← mul_assoc, sgs]
  have cs (s) : HasCompactSupport (sp F s) := by
    rw [e, ← Finset.sum_fn]; refine sum_induction _ HasCompactSupport (fun _ _ => .add) .zero fun σ _ => ?_
    --> σ : Perm (Fin (n + 2));  x✝ : σ ∈ univ  ⊢ HasCompactSupport fun x => sg σ * w (s ∘ ⇑σ) * ψ (x ∘ ⇑σ)
    exact (k.comp_homeomorph (Homeomorph.piCongrLeft (Y := fun _ => Space) σ).symm).mul_left
  have g (s) : GN (sp F s) := .cs (by rw [e]; exact .sum fun σ _ => contDiff_const.mul (c.comp (contDiff_pi.2 fun i => contDiff_apply _ _ _))) (cs s)
  have R := (M.red a g (s0 up) fun s x h => by
    --> s : Fin (n + 2) → Bool;  x : Fin (n + 2) → Space;  h : sp F s x ≠ 0  ⊢ ∃ σ, s = s0 up ∘ ⇑σ
    rw [e] at h; obtain ⟨σ,_,h⟩ := exists_ne_zero_of_sum_ne_zero h
    --> h✝ : (fun x => ∑ σ, sg σ * w (s ∘ ⇑σ) * ψ (x ∘ ⇑σ)) x ≠ 0;  σ : Perm (Fin (n + 2));  left✝ : σ ∈ univ
    --> h : sg σ * w (s ∘ ⇑σ) * ψ (x ∘ ⇑σ) ≠ 0
    have : s ∘ σ = s0 up := by by_contra k; /-> k : ¬s ∘ ⇑σ = s0 up  ⊢ False -/ simp [w,k] at h
    exact ⟨σ.symm, by rw [← this]; ext; simp⟩).not.2 (H F a g cs).not_gt
  --> R : ¬M.E (sp F (s0 up)) < 0
  have : sp F (s0 up) = fun x => (∑ σ : Perm (Fin (n+2)), w (s0 up ∘ σ)) * ψ x := by
    rw [e]; ext x; rw [sum_mul]; refine sum_congr rfl fun σ _ => ?_
    --> x : Fin (n + 2) → Space;  σ : Perm (Fin (n + 2));  x✝ : σ ∈ univ
    --> ⊢ sg σ * w (s0 up ∘ ⇑σ) * ψ (x ∘ ⇑σ) = w (s0 up ∘ ⇑σ) * ψ x
    simp only [w]; split_ifs with h
    --> h : s0 up ∘ ⇑σ = s0 up  ⊢ sg σ * 1 * ψ (x ∘ ⇑σ) = 1 * ψ x
    · rw [pauliP p σ (congrFun h)]; /-> ⊢ sg σ * 1 * (sg σ * ψ x) = 1 * ψ x -/ simp [← mul_assoc, sgs]
    --> h : ¬s0 up ∘ ⇑σ = s0 up  ⊢ sg σ * 0 * ψ (x ∘ ⇑σ) = 0 * ψ x
    · simp
  rw [this, M.sm (.cs c k), not_lt] at R
  --> R : 0 ≤ (∑ σ, w (s0 up ∘ ⇑σ)) ^ 2 * M.E ψ
  exact nonneg_of_mul_nonneg_right R (pow_pos (sum_pos' (fun _ _ => by simp only [w]; positivity) ⟨1, mem_univ _, by simp [w]⟩) 2)
lemma lift1 {F : (Fin (n+2) → XS) → ℝ} (h : Fm F) (g : ∀ s, GN (sp F s)) (cs : ∀ s, HasCompactSupport (sp F s)) (t) {U} (u : BM U)
    {ι : Type} (S : Finset ι) (w : ι → ℝ) {p q : ι → Space → ℝ} (a : ∀ i ∈ S, BI (p i)) (b : ∀ i ∈ S, BI (q i))
    (H : ∀ v, Gd v → 0 ≤ t * KE v v + (∫ x, U x * v x^2) + ∑ i ∈ S, w i * (ip (p i) v * ip (q i) v)) :
    0 ≤ one' t U F + ∑ i ∈ S, w i * ((n+1).factorial * g1 F (p i) (q i)) := by
  refine (((fub ((oneH g t u).mp mpC)).add (.sum S fun i k => (HI.sum univ fun s _ => (h.an ((a i k).so s)).b.h (h.an ((b i k).so s)).b).cm (w i))).pos fun x => ?_).trans_eq ?_
  swap
  --> ⊢ one' t U F + ∑ i ∈ S, w i * ∑ i_1, ip (an (so (p i) i_1) F) (an (so (q i) i_1) F) = …
  · simp only [g1, fi', ← sum_div]; congr 1; scg; /-> x✝¹ : ι;  x✝ : x✝¹ ∈ S  ⊢ w x✝¹ * ∑ i, ip (an (so (p x✝¹) i) F) (an (so (q x✝¹) i) F) = w x✝¹ * (↑(n + 1).factorial * ((∑ i, ip (an (so (p x✝¹) i) F) (an (so (q x✝¹) i) F)) / ↑(n + 1).factorial)) -/ field_simp
  --> x : Fin (n + 1) → XS
  --> ⊢ 0 ≤ (∫ (x_1 : XS), t * ∑ k, dX 0 k F (cns (x_1, x).1 (x_1, x).2) ^ 2 + U (cns (x_1, x).1 (x_1, x).2 0).1 * F (cns (x_1, x).1 (x_1, x).2) ^ 2) + ∑ i ∈ S, w i * ∑ i_1, an (so (p i) i_1) F x * an (so (q i) i_1) F x
  let v (s y) := F (cns (y,s) x)
  have G (s) : Gd (v s) := by
    have e : v s = sp F (cns s fun i => (x i).2) ∘ Function.update (cns 0 fun i => (x i).1) 0 := by
      ext y; refine congrArg F (funext fun i => ?_); /-> y : Space;  i : Fin (n + 1 + 1)  ⊢ cns (y, s) x i = zp (cns s fun i => (x i).2) (Function.update (cns 0 fun i => (x i).1) 0 y) i -/ cases i using Fin.cases <;> simp [zp]
    have c : ContDiff ℝ (⊤:ℕ∞) (v s) := e ▸ (g _).c.comp (contDiff_update _ _ _)
    have k : HasCompactSupport (v s) := e ▸ (cs _).comp_isClosedEmbedding (isClosedEmbedding_update _ _)
    exact ⟨c.differentiable (by simp), .cs c.continuous k, fun _ => .cs ((c.continuous_fderiv (by simp)).clm_apply continuous_const) (k.fderiv_apply ℝ _)⟩
  have B (s) := ((BI.sum (s := univ) fun k _ => ((G s).k k).sq).cm t).add (u.mi (G s).b.sq)
  --> B : ∀ (s : Bool), BI fun x => t * ∑ i, DD i (v s) x ^ 2 + U x * v s x ^ 2
  have D (k y s) : dX 0 k F (cns (y,s) x) = DD k (v s) y := by simp [dX, cns, v]
  have A {f} (b : BI f) (s) : an (so f s) F x = ip f (v s) := iso b s (h.b.bm.comp (mC x))
  refine (sum_nonneg (s := univ) fun s _ => H _ (G s)).trans_eq ?_
  --> ⊢ ∑ i, ((t * KE (v i) (v i) + ∫ (x : Space), U x * v i x ^ 2) + ∑ i_1 ∈ S, w i_1 * (ip (p i_1) (v i) * ip (q i_1) (v i))) = …
  rw [sum_add_distrib]; congr 1
  --> ⊢ ∑ x, (t * KE (v x) (v x) + ∫ (x_1 : Space), U x_1 * v x x_1 ^ 2) = ∫ (x_1 : XS), …
  · rw [iX ((((B true).so true).add ((B false).so false)).of fun ⟨y,s⟩ => by cases s <;> simp [so,D,v]).i]
    --> ⊢ … = ∑ s, ∫ (x_1 : Space), t * ∑ k, dX 0 k F (cns ((x_1, s), x).1 ((x_1, s), x).2) ^ 2 + U (cns ((x_1, s), x).1 ((x_1, s), x).2 0).1 * F (cns ((x_1, s), x).1 ((x_1, s), x).2) ^ 2
    refine sum_congr rfl fun s _ => ((((HI.sum univ fun k _ => ((G s).k k).h ((G s).k k)).cm t).add (u.mi (G s).b.sq).hi).eq fun y => ?_).symm
    --> s : Bool;  x✝ : s ∈ univ;  y : Space
    --> ⊢ t * ∑ k, dX 0 k F (cns ((y, s), x).1 ((y, s), x).2) ^ 2 + U (cns ((y, s), x).1 ((y, s), x).2 0).1 * F (cns ((y, s), x).1 ((y, s), x).2) ^ 2 = t * ∑ i, DD i (v s) y * DD i (v s) y + U y * v s y ^ 2
    simp only [D, sq]; /-> ⊢ t * ∑ x, DD x (v s) y * DD x (v s) y + U (cns (y, s) x 0).1 * (F (cns (y, s) x) * F (cns (y, s) x)) = … + U y * (v s y * v s y) -/ rfl
  --> ⊢ ∑ x, ∑ i ∈ S, w i * (ip (p i) (v x) * ip (q i) (v x)) = …
  · rw [sum_comm]; refine sum_congr rfl fun i k => ?_; /-> i : ι;  k : i ∈ S  ⊢ ∑ x, w i * (ip (p i) (v x) * ip (q i) (v x)) = w i * ∑ i_1, an (so (p i) i_1) F x * an (so (q i) i_1) F x -/ simp only [A (a i k), A (b i k), mul_sum]
def t2 {α : Type} (p q : α → ℝ) (z : α × α) := p z.1 * q z.2
lemma BI.t2 {p q : Space → ℝ} (a : BI p) (b : BI q) : BI (t2 p q) := a.ten b
lemma mpXX : MeasurePreserving fun z : (Space × Space) × (Bool × Bool) => (((z.1.1,z.2.1),(z.1.2,z.2.2)) : XS × XS) :=
  (volume_preserving_finTwoArrow XS).comp ((volume_measurePreserving_arrowProdEquivProdArrow Space Bool (Fin 2)).symm.comp
    ((volume_preserving_finTwoArrow Space).symm.prod (volume_preserving_finTwoArrow Bool).symm))
lemma iXX {f : XS × XS → ℝ} (h : Integrable f) : ∫ z, f z = ∑ a, ∑ b, ∫ z : Space × Space, f ((z.1,a),(z.2,b)) := by
  rw [← (fub ((HI.mk h rfl).mp mpXX)).e, Measure.volume_eq_prod Bool, integral_prod _ .of_finite]
  --> ⊢ ∫ (x : Bool) (y : Bool) (x_1 : Space × Space), f (((x_1, x, y).1.1, (x_1, x, y).2.1), (x_1, x, y).1.2, (x_1, x, y).2.2) = …
  simp [integral_fintype (μ := (volume : Measure Bool)) .of_finite, Measure.real]
lemma lift2 {F : (Fin (n+2) → XS) → ℝ} (h : Fm F) {V : ℝ → ℝ} (u : BM V)
    {ι : Type} (S : Finset ι) (w : ι → ι → ℝ) {p q : ι → Space → ℝ} (a : ∀ i, BI (p i)) (b : ∀ i, BI (q i))
    (H : ∀ v : Space × Space → ℝ, BI v → ∑ i ∈ S, ∑ j ∈ S, ip (t2 (p i) (q i)) v * w i j * ip (t2 (p j) (q j)) v ≤ ∫ z, V ‖z.1-z.2‖ * v z^2) :
    n.factorial * ∑ i ∈ S, ∑ j ∈ S, w i j * g2 F (p i) (q i) (p j) (q j) ≤ two' V F := by
  have B (i s t) := ((h.an ((a i).so s)).an ((b i).so t)).b
  --> B : ∀ (i : ι) (s t : Bool), BI (an (so (q i) t) (an (so (p i) s) F))
  have L := HI.sum univ fun s _ => .sum univ fun t _ => .sum S fun i _ => .sum S fun j _ => ((B i s t).h (B j s t)).cm (w i j)
  --> L : HI (fun x => ∑ i, ∑ i_1, ∑ i_2 ∈ S, ∑ i_3 ∈ S, w i_2 i_3 * (an (so (q i_2) i_1) (an (so (p i_2) i) F) x * an (so (q i_3) i_1) (an (so (p i_3) i) F) x)) (∑ i, ∑ i_1, ∑ i_2 ∈ S, ∑ i_3 ∈ S, w i_2 i_3 * ip (an (so (q i_2) i_1) (an (so (p i_2) i) F)) (an (so (q i_3) i_1) (an (so (p i_3) i) F)))
  have T := (twoH h.b u).mp mpC2
  --> T : HI (fun x => V ‖(cns x.1.1 (cns x.1.2 x.2) 0).1 - (cns x.1.1 (cns x.1.2 x.2) 1).1‖ * F (cns x.1.1 (cns x.1.2 x.2)) ^ 2) (two' V F)
  refine le_trans (le_of_eq ?_) ((L.e ▸ integral_mono_ae L.i (fub T).i ?_).trans_eq (fub T).e)
  --> ⊢ … = ∑ i, ∑ i_1, ∑ i_2 ∈ S, ∑ i_3 ∈ S, w i_2 i_3 * ip (an (so (q i_2) i_1) (an (so (p i_2) i) F)) (an (so (q i_3) i_1) (an (so (p i_3) i) F))
  · simp only [g2, fi', Fintype.sum_bool, mul_sum, ← sum_add_distrib]; scg; /-> x✝³ : ι;  x✝² : x✝³ ∈ S;  x✝¹ : ι;  x✝ : x✝¹ ∈ S  ⊢ (long) -/ field_simp
  --> ⊢ (fun x => ∑ i, ∑ i_1, ∑ i_2 ∈ S, ∑ i_3 ∈ S, w i_2 i_3 * (an (so (q i_2) i_1) (an (so (p i_2) i) F) x * an (so (q i_3) i_1) (an (so (p i_3) i) F) x)) ≤ᵐ[volume] fun y => ∫ (x : XS × XS), V ‖(cns (x, y).1.1 (cns (x, y).1.2 (x, y).2) 0).1 - (cns (x, y).1.1 (cns (x, y).1.2 (x, y).2) 1).1‖ * F (cns (x, y).1.1 (cns (x, y).1.2 (x, y).2)) ^ 2
  filter_upwards [T.i.prod_left_ae, (h.b.mp mpC2).i.prod_left_ae] with x i1 i2
  --> x : Fin n → XS
  --> i1 : Integrable (fun x_1 => V ‖(cns x_1.1 (cns x_1.2 x) 0).1 - (cns x_1.1 (cns x_1.2 x) 1).1‖ * F (cns x_1.1 (cns x_1.2 x)) ^ 2) volume
  --> i2 : Integrable (fun x_1 => F (cns x_1.1 (cns x_1.2 x))) volume
  --> ⊢ … ≤ ∫ (x_1 : XS × XS), V ‖(cns x_1.1 (cns x_1.2 x) 0).1 - (cns x_1.1 (cns x_1.2 x) 1).1‖ * F (cns x_1.1 (cns x_1.2 x)) ^ 2
  have m : BM fun z : XS × XS => F (cns z.1 (cns z.2 x)) := (h.b.mp mpC2).bm.comp (measurable_prodMk_right (y := x))
  rw [iXX i1]; refine sum_le_sum fun s _ => sum_le_sum fun t _ => ?_
  --> s : Bool;  x✝¹ : s ∈ univ;  t : Bool;  x✝ : t ∈ univ
  --> ⊢ ∑ i ∈ S, ∑ i_1 ∈ S, w i i_1 * (an (so (q i) t) (an (so (p i) s) F) x * an (so (q i_1) t) (an (so (p i_1) s) F) x) ≤ ∫ (z : Space × Space), V ‖(cns ((z.1, s), z.2, t).1 (cns ((z.1, s), z.2, t).2 x) 0).1 - (cns ((z.1, s), z.2, t).1 (cns ((z.1, s), z.2, t).2 x) 1).1‖ * F (cns ((z.1, s), z.2, t).1 (cns ((z.1, s), z.2, t).2 x)) ^ 2
  let v (z : Space × Space) := F (cns (z.1,s) (cns (z.2,t) x))
  have bv : BI v := ⟨m.comp (g := fun z : Space × Space => ((z.1,s),(z.2,t))) (by fun_prop),
    ae_iff_of_countable.1 ((BI.mk m i2).mp mpXX).i.prod_left_ae (s,t) (by rw [← Set.singleton_prod_singleton, Measure.volume_eq_prod, Measure.prod_prod]; /-> ⊢ volume {s} * volume {t} ≠ 0 -/ simp)⟩
  have A (i) : an (so (q i) t) (an (so (p i) s) F) x = ip (t2 (p i) (q i)) v := by
    rw [anan ((a i).so s) ((b i).so t) h, iXX ((((a i).so s).ten ((b i).so t)).mb m).i]
    --> ⊢ ∑ a, ∑ b, ∫ (z : Space × Space), so (p i) s ((z.1, a), z.2, b).1 * so (q i) t ((z.1, a), z.2, b).2 * F (cns ((z.1, a), z.2, b).1 (cns ((z.1, a), z.2, b).2 x)) = ip (t2 (p i) (q i)) v
    cases s <;> cases t <;> simp [so, ip, t2, v]
  refine le_trans (le_of_eq ?_) (H v bv); simp only [A]; /-> ⊢ ∑ x ∈ S, ∑ x_1 ∈ S, w x x_1 * (ip (t2 (p x) (q x)) v * ip (t2 (p x_1) (q x_1)) v) = ∑ i ∈ S, ∑ j ∈ S, ip (t2 (p i) (q i)) v * w i j * ip (t2 (p j) (q j)) v -/ sring
def SL (g : Fin N → Fin N → XS → ℝ) (z : Fin N → XS) := ∑ σ : Perm (Fin N), sg σ * ∏ i, g i (σ i) (z i)
lemma SLd (f : Fin N → XS → ℝ) (z) : SL (fun _ => f) z = (Matrix.of fun k i => f k (z i)).det := by rw [Matrix.det_apply']; /-> ⊢ SL (fun x => f) z = ∑ σ, ↑↑(Perm.sign σ) * ∏ i, Matrix.of (fun k i => f k (z i)) (σ i) i -/ rfl
lemma SLa (f : Fin N → XS → ℝ) : Anti (SL fun _ => f) := fun σ z => by
  --> ⊢ SL (fun x => f) (z ∘ ⇑σ) = sg σ * SL (fun x => f) z
  rw [SLd, SLd]; /-> ⊢ (Matrix.of fun k i => f k ((z ∘ ⇑σ) i)).det = sg σ * (Matrix.of fun k i => f k (z i)).det -/ exact Matrix.det_permute' σ (Matrix.of fun k i => f k (z i))
lemma permsum (J : Fin (n+2) → Fin (n+2) → ℝ) (h : ∀ a, J a a = 0) : ∑ σ : Perm (Fin (n+2)), J (σ 0) (σ 1) = n.factorial * ∑ a, ∑ b, J a b := …  -- left out, as it's proved elsewhere
def I4 {α : Type} [MeasureSpace α] (W : α × α → ℝ) (p q r s : α → ℝ) := ∫ z, W z * (t2 p q z * t2 r s z)
lemma SLi {f d : Fin (n+2) → XS → ℝ} (b : ∀ k, BI (f k)) (bd : ∀ k, BI (d k)) (o : ∀ k l, ip (f k) (f l) = if k = l then 1 else 0) {W : XS × XS → ℝ} (w : BM W) :
    ∫ z : Fin (n+2) → XS, W (z 0, z 1) * SL (fun i => if i = 0 then d else f) z^2 =
      n.factorial * ∑ k, ∑ l, (I4 W (d k) (f l) (d k) (f l) - I4 W (d k) (f l) (d l) (f k)) := by
  have m : MeasurePreserving fun z : Fin (n+2) → XS => ((z 0, z 1), fun i : Fin n => z i.succ.succ) :=
    (measurePreserving_prodAssoc volume volume volume).symm.comp (((MeasurePreserving.id volume).prod (volume_preserving_piFinSuccAbove (fun _ : Fin (n+1) => XS) 0)).comp (volume_preserving_piFinSuccAbove (fun _ : Fin (n+2) => XS) 0))
  have h (σ τ : Perm (Fin (n+2))) := (((w.mi (((bd (σ 0)).ten (b (σ 1))).mul ((bd (τ 0)).ten (b (τ 1))))).hi.ten
    (HI.mk (BI.pi fun i : Fin n => (b (σ i.succ.succ)).mul (b (τ i.succ.succ))).i (integral_fintype_prod_volume_eq_prod fun (i : Fin n) x => f (σ i.succ.succ) x * f (τ i.succ.succ) x))).mp m).cm (sg σ * sg τ)
  rw [← permsum _ (by simp), (HI.sum univ fun σ _ => .sum univ fun τ _ => h σ τ).eq fun z => by
    --> z : Fin (n + 2) → XS  ⊢ (long)
    rw [sq, SL, sum_mul_sum]; simp only [Fin.prod_univ_succ (n := n+1), Fin.prod_univ_succ (n := n), Fin.succ_ne_zero, if_true, if_false, prod_mul_distrib]
    simp only [Fin.succ_zero_eq_one]; /-> ⊢ W (z 0, z 1) * ∑ x, ∑ x_1, sg x * (d (x 0) (z 0) * (f (x 1) (z 1) * ∏ i, f (x i.succ.succ) (z i.succ.succ))) * (sg x_1 * (d (x_1 0) (z 0) * (f (x_1 1) (z 1) * ∏ i, f (x_1 i.succ.succ) (z i.succ.succ)))) = ∑ x, ∑ x_1, sg x * sg x_1 * (W (z 0, z 1) * (d (x 0) (z 0) * f (x 1) (z 1) * (d (x_1 0) (z 0) * f (x_1 1) (z 1))) * ((∏ x_2, f (x x_2.succ.succ) (z x_2.succ.succ)) * ∏ x, f (x_1 x.succ.succ) (z x.succ.succ))) -/ sring]
  --> ⊢ ∑ i, ∑ i_1, sg i * sg i_1 * ((∫ (x : XS × XS), W x * (d (i 0) x.1 * f (i 1) x.2 * (d (i_1 0) x.1 * f (i_1 1) x.2))) * ∏ i_2, ∫ (x : XS), f (i i_2.succ.succ) x * f (i_1 i_2.succ.succ) x) = ∑ σ, (I4 W (d (σ 0)) (f (σ 1)) (d (σ 0)) (f (σ 1)) - I4 W (d (σ 0)) (f (σ 1)) (d (σ 1)) (f (σ 0)))
  refine sum_congr rfl fun σ _ => ?_
  --> σ : Perm (Fin (n + 2));  x✝ : σ ∈ univ
  --> ⊢ ∑ i, sg σ * sg i * ((∫ (x : XS × XS), W x * (d (σ 0) x.1 * f (σ 1) x.2 * (d (i 0) x.1 * f (i 1) x.2))) * ∏ i_1, ∫ (x : XS), f (σ i_1.succ.succ) x * f (i i_1.succ.succ) x) = … - …
  simp only [ip] at o; simp only [o]
  --> o : ∀ (k l : Fin (n + 2)), ∫ (x : XS), f k x * f l x = if k = l then 1 else 0
  --> ⊢ ∑ x, sg σ * sg x * ((∫ (x_1 : XS × XS), W x_1 * (d (σ 0) x_1.1 * f (σ 1) x_1.2 * (d (x 0) x_1.1 * f (x 1) x_1.2))) * ∏ x_1, if σ x_1.succ.succ = x x_1.succ.succ then 1 else 0) = …
  have s (i : Fin n) : swap (0 : Fin (n+2)) 1 i.succ.succ = i.succ.succ := swap_apply_of_ne_of_ne (Fin.succ_ne_zero _) (Fin.succ_succ_ne_one _)
  rw [Fintype.sum_eq_add σ (σ * swap 0 1) (by simp)]
  --> ⊢ sg σ * sg σ * ((∫ (x : XS × XS), W x * (d (σ 0) x.1 * f (σ 1) x.2 * (d (σ 0) x.1 * f (σ 1) x.2))) * ∏ x, if σ x.succ.succ = σ x.succ.succ then 1 else 0) + sg σ * sg (σ * swap 0 1) * ((∫ (x : XS × XS), W x * (d (σ 0) x.1 * f (σ 1) x.2 * (d ((σ * swap 0 1) 0) x.1 * f ((σ * swap 0 1) 1) x.2))) * ∏ x, if σ x.succ.succ = (σ * swap 0 1) x.succ.succ then 1 else 0) = …
  · simp [s, sgm, sgw, sgs, I4, t2, sub_eq_add_neg]
  --> ⊢ ∀ (x : Perm (Fin (n + 2))), x ≠ σ ∧ x ≠ σ * swap 0 1 → … = 0
  intro τ k
  --> τ : Perm (Fin (n + 2));  k : τ ≠ σ ∧ τ ≠ σ * swap 0 1
  --> ⊢ sg σ * sg τ * ((∫ (x : XS × XS), W x * (d (σ 0) x.1 * f (σ 1) x.2 * (d (τ 0) x.1 * f (τ 1) x.2))) * ∏ x, if σ x.succ.succ = τ x.succ.succ then 1 else 0) = 0
  by_cases! e : ∃ i : Fin n, σ i.succ.succ ≠ τ i.succ.succ
  --> e : ∃ i, σ i.succ.succ ≠ τ i.succ.succ
  · obtain ⟨i,e⟩ := e; rw [prod_eq_zero (mem_univ i) (if_neg e)]; /-> i : Fin n;  e : σ i.succ.succ ≠ τ i.succ.succ  ⊢ sg σ * sg τ * ((∫ (x : XS × XS), W x * (d (σ 0) x.1 * f (σ 1) x.2 * (d (τ 0) x.1 * f (τ 1) x.2))) * 0) = 0 -/ simp
  --> e : ∀ (i : Fin n), σ i.succ.succ = τ i.succ.succ
  exfalso
  --> ⊢ False
  obtain ⟨ρ,rfl⟩ : ∃ ρ, τ = σ * ρ := ⟨σ⁻¹*τ, by simp⟩
  have r (i) (h0 : i ≠ 0) (h1 : i ≠ 1) : ρ i = i := by
    cases i using Fin.cases; /-> h0 : 0 ≠ 0;  h1 : 0 ≠ 1  ⊢ ρ 0 = 0 -/ simp at h0
    --> i✝ : Fin (n + 1);  h0 : i✝.succ ≠ 0;  h1 : i✝.succ ≠ 1  ⊢ ρ i✝.succ = i✝.succ
    rename_i i; cases i using Fin.cases; /-> h0 : Fin.succ 0 ≠ 0;  h1 : Fin.succ 0 ≠ 1  ⊢ ρ (Fin.succ 0) = Fin.succ 0 -/ simp at h1
    --> i✝ : Fin n;  h0 : i✝.succ.succ ≠ 0;  h1 : i✝.succ.succ ≠ 1  ⊢ ρ i✝.succ.succ = i✝.succ.succ
    exact (σ.injective (e _)).symm
  have z : (0 : Fin (n+2)) ≠ 1 := by simp
  have r0 : ρ 0 = 0 ∨ ρ 0 = 1 := by by_contra! k; /-> k : ρ 0 ≠ 0 ∧ ρ 0 ≠ 1  ⊢ False -/ exact k.1 (ρ.injective (r _ k.1 k.2))
  have r1 : ρ 1 = 0 ∨ ρ 1 = 1 := by by_contra! k; /-> k : ρ 1 ≠ 0 ∧ ρ 1 ≠ 1  ⊢ False -/ exact k.2 (ρ.injective (r _ k.1 k.2))
  have := ρ.injective.ne z
  --> this : ρ 0 ≠ ρ 1
  rcases r0 with r0|r0
  --> r0 : ρ 0 = 0
  · refine k.1 (Equiv.ext fun i => congrArg σ ?_); change ρ i = i; clear h o k e s; /-> i : Fin (n + 2) -/ grind
  --> r0 : ρ 0 = 1
  · refine k.2 (Equiv.ext fun i => congrArg σ ?_); change ρ i = swap 0 1 i; clear h o k e s; rw [swap_apply_def]; /-> i : Fin (n + 2)  ⊢ ρ i = if i = 0 then 1 else if i = 1 then 0 else i -/ grind
lemma SLone {f d : Fin (n+2) → XS → ℝ} (b : ∀ k, BI (f k)) (bd : ∀ k, BI (d k)) (o : ∀ k l, ip (f k) (f l) = if k = l then 1 else 0) {U : XS → ℝ} (w : BM U) :
    ∫ z : Fin (n+2) → XS, U (z 0) * SL (fun i => if i = 0 then d else f) z^2 = n.factorial * (n+1) * ∑ k, ∫ x, U x * d k x^2 := by
  have this (k l p q) : I4 (fun z => U z.1) (d k) (f l) (d p) (f q) = _ := ((w.mi ((bd k).mul (bd p))).hi.ten ((b l).h (b q))).eq fun z => by simp only [t2]; /-> k l p q : Fin (n + 2);  z : XS × XS  ⊢ U z.1 * (d k z.1 * f l z.2 * (d p z.1 * f q z.2)) = U z.1 * (d k z.1 * d p z.1) * (f l z.2 * f q z.2) -/ ring
  --> this : ∀ (k l p q : Fin (n + 2)), I4 (fun z => U z.1) (d k) (f l) (d p) (f q) = (∫ (x : XS), U x * (d k x * d p x)) * ip (f l) (f q)
  rw [SLi b bd o (w.comp measurable_fst)]; simp [this, o, sq, ← mul_sum]; /-> ⊢ ↑n.factorial * (((↑n + 2) * ∑ i, ∫ (x : XS), U x * (d i x * d i x)) - ∑ i, ∫ (x : XS), U x * (d i x * d i x)) = ↑n.factorial * (↑n + 1) * ∑ x, ∫ (x_1 : XS), U x_1 * (d x x_1 * d x x_1) -/ ring
lemma DDlc {ι} {s : Finset ι} {f : ι → Space → ℝ} (h : ∀ i ∈ s, Differentiable ℝ (f i)) (c k) : DD k (lc s c f) = lc s c fun i => DD k (f i) := by
  ext x; rw [DD]; erw [(HasFDerivAt.fun_sum fun i m => (h i m x).hasFDerivAt.const_mul (c i)).fderiv]; /-> x : Space  ⊢ (∑ i ∈ s, c i • fderiv ℝ (f i) x) (ee k) = lc s c (fun i => DD k (f i)) x -/ simp [lc, DD]
lemma Gd.lc {ι} {s : Finset ι} {f : ι → Space → ℝ} (h : ∀ i ∈ s, Gd (f i)) (c) : Gd (lc s c f) :=
  ⟨.fun_sum fun i m => (h i m).d.const_mul _, .lc (fun i m => (h i m).b) _, fun k => by
    --> ⊢ BI (DD k (_root_.lc s c f))
    rw [DDlc fun i m => (h i m).d]; /-> ⊢ BI (_root_.lc s c fun i => DD k (f i)) -/ exact .lc (fun i m => (h i m).k k) _⟩
lemma SLdX {f : Fin N → Space → ℝ} (g : ∀ k, Gd (f k)) (s : Fin N → Bool) (i k) :
    dX i k (SL fun _ l => so (f l) (s l)) = SL fun j => if j = i then fun l => so (DD k (f l)) (s l) else fun l => so (f l) (s l) := by
  ext z
  --> z : Fin N → XS  ⊢ dX i k (SL fun x l => so (f l) (s l)) z = SL (fun j => …) z
  have e (d : Fin N → Space → ℝ) (y) : SL (fun j => if j = i then fun l => so (d l) (s l) else fun l => so (f l) (s l)) (Function.update z i (y,(z i).2)) =
      lc univ (fun σ : Perm (Fin N) => sg σ * (if (z i).2 = s (σ i) then 1 else 0) * ∏ j ∈ univ.erase i, so (f (σ j)) (s (σ j)) (z j)) (fun σ => d (σ i)) y := by
    refine sum_congr rfl fun σ _ => ?_
    --> σ : Perm (Fin N);  x✝ : σ ∈ univ
    --> ⊢ sg σ * ∏ i_1, … i_1 (σ i_1) (Function.update z i (y, (z i).2) i_1) = … σ * (fun σ => d (σ i)) σ y
    rw [← mul_prod_erase _ _ (mem_univ i), prod_congr rfl (g := fun j => so (f (σ j)) (s (σ j)) (z j)) fun j h => by simp [ne_of_mem_erase h]]
    --> ⊢ sg σ * (… i (σ i) (Function.update z i (y, (z i).2) i) * …) = (fun σ => (sg σ * if (z i).2 = s (σ i) then 1 else 0) * ∏ j ∈ univ.erase i, so (f (σ j)) (s (σ j)) (z j)) σ * (fun σ => d (σ i)) σ y
    simp only [if_true, Function.update_self, so]; /-> ⊢ sg σ * ((d (σ i) y * if (z i).2 = s (σ i) then 1 else 0) * ∏ j ∈ univ.erase i, f (σ j) (z j).1 * if (z j).2 = s (σ j) then 1 else 0) = (… * ∏ j ∈ univ.erase i, f (σ j) (z j).1 * if (z j).2 = s (σ j) then 1 else 0) * d (σ i) y -/ ring
  have a := e f; simp only [ite_self] at a
  --> a : ∀ (y : Space), SL (fun j l => so (f l) (s l)) (Function.update z i (y, (z i).2)) = lc univ (fun σ => (sg σ * if (z i).2 = s (σ i) then 1 else 0) * ∏ j ∈ univ.erase i, so (f (σ j)) (s (σ j)) (z j)) (fun σ => f (σ i)) y
  rw [dX, funext a, DDlc fun _ _ => (g _).d, ← e fun l => DD k (f l)]; /-> ⊢ SL … (Function.update z i ((z i).1, (z i).2)) = SL (fun j => if j = i then fun l => so (DD k (f l)) (s l) else fun l => so (f l) (s l)) z -/ simp
lemma SLpure {f : Fin N → Space → ℝ} (up) (h : ∀ k, s0 up k = false → ∃ l, s0 up l = true ∧ f l = f k) :
    PureSpin up (sp (SL fun _ l => so (f l) (s0 up l)) (s0 up)) := by
  intro j hj x
  --> j : Fin N;  hj : up ≤ ↑j;  x : Fin N → Space
  --> ⊢ sp (SL fun x l => so (f l) (s0 up l)) (s0 up) x = ∑ i with ↑i < up, sp (SL fun x l => so (f l) (s0 up l)) (s0 up) (x ∘ ⇑(swap i j))
  let φ (l) := so (f l) (s0 up l)
  let s := Function.update (s0 up) j true
  let A : Matrix (Fin N) (Fin N) ℝ := .of fun k i => φ k (x i, s i)
  let B (k i) := if s i then φ k (x i, false) else 0
  have sj : s0 up j = false := by simpa [s0]
  have Z (k) : (A.updateRow k (B k)).det = 0 := by
    cases e : s0 up k
    --> e : s0 up k = false
    · obtain ⟨l,p,q⟩ := h k e
      --> l : Fin N;  p : s0 up l = true;  q : f l = f k
      have : l ≠ k := by grind
      exact Matrix.det_zero_of_row_eq this (by ext i; /-> i : Fin N  ⊢ A.updateRow k (B k) l i = A.updateRow k (B k) k i -/ simp [this, A, B, φ, so, p, q, e])
    --> e : s0 up k = true
    · exact Matrix.det_eq_zero_of_row_eq_zero k fun i => by simp [B, φ, so, e]
  have T : ∑ i, (A.updateCol i fun k => B k i).det = ∑ k, (A.updateRow k (B k)).det := by
    simp only [Matrix.det_apply']; rw [sum_comm, sum_comm (s := (univ : Finset (Fin N)))]
    --> ⊢ ∑ y, ∑ x, ↑↑(Perm.sign y) * ∏ i, A.updateCol x (fun k => B k x) (y i) i = ∑ y, ∑ x, ↑↑(Perm.sign y) * ∏ i, A.updateRow x (B x) (y i) i
    refine sum_congr rfl fun σ _ => Fintype.sum_equiv σ _ _ fun i => congrArg _ (prod_congr rfl fun l _ => ?_)
    --> σ : Perm (Fin N);  x✝¹ : σ ∈ univ;  i l : Fin N;  x✝ : l ∈ univ
    --> ⊢ A.updateCol i (fun k => B k i) (σ l) l = A.updateRow (σ i) (B (σ i)) (σ l) l
    by_cases e : l = i <;> simp [e]
  have V (i) : (A.updateCol i fun k => B k i).det = (if i = j then sp (SL fun _ => φ) (s0 up) x else 0) - if i.val < up then sp (SL fun _ => φ) (s0 up) (x ∘ swap i j) else 0 := by
    have si : s0 up i = true ↔ i.val < up := by simp [s0]
    have k (e : s i = true) : (A.updateCol i fun k => B k i).det = SL (fun _ => φ) (zp (s0 up) (x ∘ swap i j) ∘ swap i j) := by
      rw [SLd]; congr 1; ext k l
      --> k l : Fin N  ⊢ A.updateCol i (fun k => B k i) k l = Matrix.of (fun k i_1 => φ k (… i_1)) k l
      simp only [Matrix.updateCol_apply, Matrix.of_apply, Function.comp_apply, zp, swap_apply_self, A, B, e]
      --> ⊢ (if l = i then if True then φ k (x i, false) else 0 else φ k (x l, s l)) = φ k (x l, s0 up ((swap i j) l))
      simp only [s, Function.update_apply, swap_apply_def] at e ⊢; clear T Z h; /-> e : (if i = j then true else s0 up i) = true  ⊢ (if l = i then … else φ k (x l, if l = j then true else s0 up l)) = φ k (x l, s0 up (if l = i then j else if l = j then i else l)) -/ grind
    --> k : s i = true → (A.updateCol i fun k => B k i).det = SL (fun x => φ) (zp (s0 up) (x ∘ ⇑(swap i j)) ∘ ⇑(swap i j))
    by_cases e : i = j
    --> e : i = j
    · rw [k (by simp [s,e])]; /-> ⊢ SL (fun x => φ) (zp (s0 up) (x ∘ ⇑(swap i j)) ∘ ⇑(swap i j)) = … -/ simp [e, hj.not_gt, sp]
    --> e : ¬i = j
    by_cases l : i.val < up
    --> l : ↑i < up
    · rw [k (by simp [s,e,si,l]), SLa, sgw e]; /-> ⊢ -1 * SL (fun x => φ) (zp (s0 up) (x ∘ ⇑(swap i j))) = … -/ simp [e,l,sp]
    --> l : ¬↑i < up
    · rw [Matrix.det_eq_zero_of_column_eq_zero i fun k => by simp [B,s,e,si,l]]; /-> ⊢ 0 = (if i = j then sp (SL fun x => φ) (s0 up) x else 0) - if ↑i < up then sp (SL fun x => φ) (s0 up) (x ∘ ⇑(swap i j)) else 0 -/ simp [e,l]
  --> V : ∀ (i : Fin N), (A.updateCol i fun k => B k i).det = (if i = j then sp (SL fun x => φ) (s0 up) x else 0) - if ↑i < up then sp (SL fun x => φ) (s0 up) (x ∘ ⇑(swap i j)) else 0
  simp only [Z, V, sum_sub_distrib, sum_ite_eq', mem_univ, if_true, sum_const_zero] at T
  --> T : (sp (SL fun x => φ) (s0 up) x - ∑ x_1, if ↑x_1 < up then sp (SL fun x => φ) (s0 up) (x ∘ ⇑(swap x_1 j)) else 0) = 0
  rw [sum_filter]; /-> ⊢ … = ∑ a, if ↑a < up then sp (SL fun x l => so (f l) (s0 up l)) (s0 up) (x ∘ ⇑(swap a j)) else 0 -/ exact sub_eq_zero.1 T
lemma I4so {W : Space × Space → ℝ} (w : BM W) {p q r s} (a : BI p) (b : BI q) (c : BI r) (d : BI s) (i j k l) :
    I4 (fun z : XS × XS => W (z.1.1,z.2.1)) (so p i) (so q j) (so r k) (so s l) = if i = k ∧ j = l then I4 W p q r s else 0 := by
  refine (iXX ((w.comp (g := fun z : XS × XS => (z.1.1,z.2.1)) (by fun_prop)).mi (((a.so i).ten (b.so j)).mul ((c.so k).ten (d.so l)))).i).trans ?_
  --> ⊢ ∑ a, ∑ b, ∫ (z : Space × Space), W (((z.1, a), z.2, b).1.1, ((z.1, a), z.2, b).2.1) * (so p i ((z.1, a), z.2, b).1 * so q j ((z.1, a), z.2, b).2 * (so r k ((z.1, a), z.2, b).1 * so s l ((z.1, a), z.2, b).2)) = …
  cases i <;> cases j <;> cases k <;> cases l <;> simp [so, I4, t2]
def rad (V : ℝ → ℝ) (z : Space × Space) := V ‖z.1-z.2‖
lemma BM.rad {V} (v : BM V) : BM (rad V) := v.comp (by fun_prop)
lemma Md.slater (M : Md) {f : Fin (n+2) → Space → ℝ} (up) (g : ∀ k, Gd (f k)) (c : ∀ k, ContDiff ℝ (⊤:ℕ∞) (f k))
    (h : ∀ k, s0 up k = false → ∃ l, s0 up l = true ∧ f l = f k)
    (o : ∀ k l, s0 up k = s0 up l → ip (f k) (f l) = if k = l then 1 else 0)
    (E : ∑ k, (M.t * KE (f k) (f k) + ∫ x, M.U x * f k x^2) + (∑ k, ∑ l, (I4 (rad M.V) (f k) (f l) (f k) (f l) -
      if s0 up k = s0 up l then I4 (rad M.V) (f k) (f l) (f l) (f k) else 0))/2 + M.C < 0) :
    ∃ ψ : (Fin (n+2) → Space) → ℝ, GN ψ ∧ Pauli up ψ ∧ PureSpin up ψ ∧ M.E ψ < 0 := by
  let φ (l) := so (f l) (s0 up l)
  let F := SL fun _ => φ
  have b (l) : BI (φ l) := (g l).b.so _
  have O (k l) : ip (φ k) (φ l) = if k = l then 1 else 0 := by
    rw [ipso (g k).b (g l).b]; by_cases e : k = l; simp [e, o l l rfl]; /-> e : ¬k = l  ⊢ (if s0 up k = s0 up l then ip (f k) (f l) else 0) = if k = l then 1 else 0 -/ simpa [e] using o k l
  have B {d : Fin (n+2) → Fin (n+2) → XS → ℝ} (h : ∀ i k s, BI fun x => d i k (x,s)) (s) : BI (sp (SL d) s) :=
    .sum fun σ _ => (BI.pi fun i => h i (σ i) (s i)).cm _
  have G (s) : GN (sp F s) := by
    have C : ContDiff ℝ (⊤:ℕ∞) (sp F s) := by
      unfold sp; simp only [F, SL, φ, so, zp]
      --> ⊢ ContDiff ℝ ↑⊤ fun x => ∑ σ, sg σ * ∏ i, f (σ i) (x i) * if s i = s0 up (σ i) then 1 else 0
      exact .sum fun σ _ => contDiff_const.mul (contDiff_prod fun i _ => ((c _).comp (contDiff_apply _ _ _)).mul (contDiff_const (c := if s i = s0 up (σ i) then (1:ℝ) else 0)))
    have k {u} (b : BI u) (s t) : BI fun x => so u s (x,t) := b.mb (.const (if t = s then 1 else 0))
    refine ⟨C, B (fun _ l _ => k (g l).b _ _) s, fun i j => ?_⟩
    --> i : Fin (n + 2);  j : Fin 3  ⊢ BI (pd i j (sp F s))
    rw [← funext (dXp (C.differentiable (by simp)) i j), SLdX g]
    --> ⊢ BI fun x => SL (fun j_1 => if j_1 = i then fun l => so (DD j (f l)) (s0 up l) else fun l => so (f l) (s0 up l)) (zp s x)
    refine B (fun _ l _ => ?_) s; split_ifs; /-> l : Fin (n + 2);  x✝ : Bool;  h✝ : x✝¹ = i  ⊢ BI fun x => (fun l => so (DD j (f l)) (s0 up l)) l (x, x✝) -/ exacts [k ((g l).k j) _ _, k (g l).b _ _]
  refine ⟨_, G (s0 up), fun i j ne e x => ?_, SLpure up h, (M.red (SLa φ) G _ fun s x k => ?_).2 ?_⟩
  --> i j : Fin (n + 2);  ne : i ≠ j;  e : ↑i < up ↔ ↑j < up;  x : Fin (n + 2) → Space
  --> ⊢ sp F (s0 up) (x ∘ ⇑(swap i j)) = -sp F (s0 up) x
  · have := SLa φ (swap i j) (zp (s0 up) x)
    --> this : SL (fun x => φ) (zp (s0 up) x ∘ ⇑(swap i j)) = sg (swap i j) * SL (fun x => φ) (zp (s0 up) x)
    rw [sgw ne, neg_one_mul] at this
    --> this : SL (fun x => φ) (zp (s0 up) x ∘ ⇑(swap i j)) = -SL (fun x => φ) (zp (s0 up) x)
    refine Eq.trans ?_ this; apply congrArg F; funext l; refine Prod.ext rfl ?_
    --> l : Fin (n + 2)  ⊢ (zp (s0 up) (x ∘ ⇑(swap i j)) l).2 = ((zp (s0 up) x ∘ ⇑(swap i j)) l).2
    simp only [zp, Function.comp_apply, s0, swap_apply_def]; /-> ⊢ decide (↑l < up) = decide (↑(if l = i then j else if l = j then i else l) < up) -/ split_ifs <;> simp [*]
  --> s : Fin (n + 2) → Bool;  x : Fin (n + 2) → Space;  k : sp (SL fun x => φ) s x ≠ 0
  --> ⊢ ∃ σ, s = s0 up ∘ ⇑σ
  · obtain ⟨σ,_,k⟩ := exists_ne_zero_of_sum_ne_zero k
    --> σ : Perm (Fin (n + 2));  left✝ : σ ∈ univ;  k : sg σ * ∏ i, (fun x => φ) i (σ i) (zp s x i) ≠ 0
    refine ⟨σ, funext fun i => ?_⟩
    --> i : Fin (n + 2)  ⊢ s i = (s0 up ∘ ⇑σ) i
    by_contra e; /-> e : ¬s i = (s0 up ∘ ⇑σ) i  ⊢ False -/ exact right_ne_zero_of_mul (prod_ne_zero_iff.1 (right_ne_zero_of_mul k) i (mem_univ _)) (if_neg e)
  --> ⊢ M.R (SL fun x => φ) < 0
  have S {U u} (w : BM U) (b : BI u) (s) : ∫ x : XS, U x.1 * so u s x^2 = ∫ x, U x * u x^2 := by
    rw [iX ((w.comp measurable_fst).mi (b.so s).sq).i]; /-> ⊢ ∑ s_1, ∫ (x : Space), U (x, s_1).1 * so u s (x, s_1) ^ 2 = ∫ (x : Space), U x * u x ^ 2 -/ cases s <;> simp [so]
  have h0 := SLone b b O (.const 1)
  --> h0 : ∫ (z : Fin (n + 2) → XS), 1 * SL (fun i => if i = 0 then φ else φ) z ^ 2 = ↑n.factorial * (↑n + 1) * ∑ k, ∫ (x : XS), 1 * φ k x ^ 2
  have h1 := SLone b b O (M.u.comp measurable_fst)
  --> h1 : ∫ (z : Fin (n + 2) → XS), M.U (z 0).1 * SL (fun i => if i = 0 then φ else φ) z ^ 2 = ↑n.factorial * (↑n + 1) * ∑ k, ∫ (x : XS), M.U x.1 * φ k x ^ 2
  have h2 := SLi b b O (M.v.rad.comp (g := fun z : XS × XS => (z.1.1,z.2.1)) (by fun_prop))
  --> h2 : ∫ (z : Fin (n + 2) → XS), rad M.V ((z 0, z 1).1.1, (z 0, z 1).2.1) * SL (fun i => if i = 0 then φ else φ) z ^ 2 = ↑n.factorial * ∑ k, ∑ l, (I4 (fun x => rad M.V (x.1.1, x.2.1)) (φ k) (φ l) (φ k) (φ l) - I4 (fun x => rad M.V (x.1.1, x.2.1)) (φ k) (φ l) (φ l) (φ k))
  have h3 (k) := SLone b (fun l => ((g l).k k).so (s0 up l)) O (.const 1)
  --> h3 : ∀ (k : Fin 3), ∫ (z : Fin (n + 2) → XS), 1 * SL (fun i => if i = 0 then fun l => so (DD k (f l)) (s0 up l) else φ) z ^ 2 = ↑n.factorial * (↑n + 1) * ∑ k_1, ∫ (x : XS), 1 * so (DD k (f k_1)) (s0 up k_1) x ^ 2
  simp only [ite_self, one_mul, sq] at h0
  --> h0 : ∫ (z : Fin (n + 2) → XS), SL (fun i => φ) z * SL (fun i => φ) z = ↑n.factorial * (↑n + 1) * ∑ x, ∫ (x_1 : XS), φ x x_1 * φ x x_1
  change ip F F = _ * ∑ k, ip (φ k) (φ k) at h0
  --> h0 : ip F F = ↑n.factorial * (↑n + 1) * ∑ k, ip (φ k) (φ k)
  simp only [ite_self, φ, S M.u (g _).b] at h1
  --> h1 : ∫ (z : Fin (n + 2) → XS), M.U (z 0).1 * SL (fun i l => so (f l) (s0 up l)) z ^ 2 = ↑n.factorial * (↑n + 1) * ∑ x, ∫ (x_1 : Space), M.U x_1 * f x x_1 ^ 2
  simp only [ite_self, φ, I4so M.v.rad (g _).b (g _).b (g _).b (g _).b, and_self, if_true, fun a b : Bool => show (a = b ∧ b = a) ↔ a = b by grind] at h2
  --> h2 : ∫ (z : Fin (n + 2) → XS), rad M.V ((z 0).1, (z 1).1) * SL (fun i l => so (f l) (s0 up l)) z ^ 2 = ↑n.factorial * ∑ x, ∑ x_1, (I4 (rad M.V) (f x) (f x_1) (f x) (f x_1) - if s0 up x = s0 up x_1 then I4 (rad M.V) (f x) (f x_1) (f x_1) (f x) else 0)
  simp only [S (.const 1) ((g _).k _), φ, ← SLdX g] at h3
  --> h3 : ∀ (k : Fin 3), ∫ (z : Fin (n + 2) → XS), 1 * dX 0 k (SL fun x l => so (f l) (s0 up l)) z ^ 2 = ↑n.factorial * (↑n + 1) * ∑ x, ∫ (x_1 : Space), 1 * DD k (f x) x_1 ^ 2
  simp only [one_mul] at h3
  --> h3 : ∀ (k : Fin 3), ∫ (z : Fin (n + 2) → XS), … = ↑n.factorial * (↑n + 1) * ∑ x, ∫ (x_1 : Space), DD k (f x) x_1 ^ 2
  refine lt_of_eq_of_lt ?_ (mul_neg_of_pos_of_neg (a := (n.factorial : ℝ)*(n+1)*(n+2)) (by positivity) E)
  --> ⊢ M.R (SL fun x => φ) = ↑n.factorial * (↑n + 1) * (↑n + 2) * (∑ k, (M.t * KE (f k) (f k) + ∫ (x : Space), M.U x * f k x ^ 2) + (∑ k, ∑ l, (I4 (rad M.V) (f k) (f l) (f k) (f l) - if s0 up k = s0 up l then I4 (rad M.V) (f k) (f l) (f l) (f k) else 0)) / 2 + M.C)
  rw [Md.R, show ip (SL _) _ = _ from h0, show two' _ _ = _ from h2, one']
  --> ⊢ (↑n + 2) * ((M.t * ∑ k, ∫ (z : Fin (n + 2) → XS), dX 0 k (SL fun x => φ) z ^ 2) + ∫ (z : Fin (n + 2) → XS), M.U (z 0).1 * SL (fun x => φ) z ^ 2) + (↑n + 2) * (↑n + 1) / 2 * (↑n.factorial * ∑ x, ∑ x_1, (I4 (rad M.V) (f x) (f x_1) (f x) (f x_1) - if s0 up x = s0 up x_1 then I4 (rad M.V) (f x) (f x_1) (f x_1) (f x) else 0)) + M.C * (↑n.factorial * (↑n + 1) * ∑ k, ip (φ k) (φ k)) = …
  simp only [O, if_true]
  --> ⊢ … + M.C * (↑n.factorial * (↑n + 1) * ∑ x, 1) = ↑n.factorial * (↑n + 1) * (↑n + 2) * (… + (∑ x, ∑ x_1, (I4 (rad M.V) (f x) (f x_1) (f x) (f x_1) - if s0 up x = s0 up x_1 then I4 (rad M.V) (f x) (f x_1) (f x_1) (f x) else 0)) / 2 + M.C)
  simp only [φ, h1, h3, ← mul_sum, sum_add_distrib, KE, ip, ← sq]
  --> ⊢ (↑n + 2) * (M.t * (↑n.factorial * (↑n + 1) * ∑ i, ∑ x, ∫ (x_1 : Space), DD i (f x) x_1 ^ 2) + ↑n.factorial * (↑n + 1) * ∑ x, ∫ (x_1 : Space), M.U x_1 * f x x_1 ^ 2) + … + … = ↑n.factorial * (↑n + 1) * (↑n + 2) * (((M.t * ∑ i, ∑ k, ∫ (x : Space), DD k (f i) x ^ 2) + ∑ x, ∫ (x_1 : Space), M.U x_1 * f x x_1 ^ 2) + … + M.C)
  rw [sum_comm]; simp only [sum_const, card_univ, Fintype.card_fin, nsmul_eq_mul]; push_cast; /-> ⊢ (↑n + 2) * (M.t * (↑n.factorial * (↑n + 1) * ∑ y, ∑ x, ∫ (x_1 : Space), DD x (f y) x_1 ^ 2) + …) + … + M.C * (↑n.factorial * (↑n + 1) * ((↑n + 2) * 1)) = … -/ ring
end Spin
end
noncomputable section
open MeasureTheory Finset Real
namespace Numerics
def mn (a c : ℝ) (n : ℕ) (x : ℝ) := (x-c)^n * gg a c x
lemma mnb {a} (h : 0 < a) (c n) : BI (mn a c n) := by
  induction n generalizing a with
  --> ⊢ BI (mn a c 0)
  | zero => exact (ggb h c).of (by simp [mn])
  | succ n ih =>
    --> ih : ∀ {a : ℝ}, 0 < a → BI (mn a c n)  ⊢ BI (mn a c (n + 1))
    have b : BM fun x => (x-c) * gg (a/2) c x := ⟨by unfold gg; fun_prop, 1+2/a, fun x => by
      --> x : ℝ  ⊢ |(x - c) * gg (a / 2) c x| ≤ 1 + 2 / a
      rw [abs_mul, gg, abs_exp, neg_mul, exp_neg, mul_inv_le_iff₀ (exp_pos _)]
      --> ⊢ |x - c| ≤ (1 + 2 / a) * rexp (a / 2 * (x - c) ^ 2)
      refine le_trans ?_ (mul_le_mul_of_nonneg_left (add_one_le_exp _) (by positivity))
      --> ⊢ |x - c| ≤ (1 + 2 / a) * (a / 2 * (x - c) ^ 2 + 1)
      rw [← sq_abs]; field_simp; /-> ⊢ |x - c| * 2 * a ≤ (a + 2) * (|x - c| ^ 2 * a + 2) -/ nlinarith [mul_nonneg h.le (sq_nonneg (|x-c|-1/2)), sq_nonneg (a*|x-c|)]⟩
    exact (b.mi (ih (half_pos h))).of fun x => by
      --> x : ℝ  ⊢ mn a c (n + 1) x = (x - c) * gg (a / 2) c x * mn (a / 2) c n x
      have : gg a c x = gg (a/2) c x * gg (a/2) c x := by simp only [gg, ← exp_add]; congr 1; /-> ⊢ -a * (x - c) ^ 2 = -(a / 2) * (x - c) ^ 2 + -(a / 2) * (x - c) ^ 2 -/ ring
      simp only [mn, this]; /-> ⊢ (x - c) ^ (n + 1) * (gg (a / 2) c x * gg (a / 2) c x) = (x - c) * gg (a / 2) c x * ((x - c) ^ n * gg (a / 2) c x) -/ ring
lemma pgb {a} (h : 0 < a) (c o) (n : ℕ) : BI fun x => (x-o)^n * gg a c x :=
  (BI.sum (s := range (n+1)) fun k _ => (mnb h c k).cm ((c-o)^(n-k) * n.choose k)).of fun x => by
    --> ⊢ (x - o) ^ n * gg a c x = ∑ i ∈ range (n + 1), (c - o) ^ (n - i) * ↑(n.choose i) * mn a c i x
    rw [← sub_add_sub_cancel x c o, add_pow]; simp only [mn]; /-> ⊢ (∑ m ∈ range (n + 1), (x - c) ^ m * (c - o) ^ (n - m) * ↑(n.choose m)) * gg a c x = ∑ i ∈ range (n + 1), (c - o) ^ (n - i) * ↑(n.choose i) * ((x - c) ^ i * gg a c x) -/ sring
lemma pgd (a c o) (n : ℕ) (x) : HasDerivAt (fun x => (x-o)^n * gg a c x) (n * ((x-o)^(n-1) * gg a c x) + 2*a*(c-o) * ((x-o)^n * gg a c x) - 2*a*((x-o)^(n+1) * gg a c x)) x :=
  ((((hasDerivAt_id' x).sub_const o).fun_pow n).fun_mul (ggd a c x)).congr_deriv (by ring)
lemma momr {I : ℕ → ℝ} {d v} (h : ∀ n, I (n+1) = d * I n + n*v*I (n-1)) (n) : I n = I 0 * mom n d v := by
  have g (n) : ∀ k a b, I k = I 0*a → I (k+1) = I 0*b → I (n+k+1) = I 0 * mgo n (k+1) d v a b := by
    induction n with
    --> ⊢ ∀ (k : ℕ) (a b : ℝ), I k = I 0 * a → I (k + 1) = I 0 * b → I (0 + k + 1) = I 0 * mgo 0 (k + 1) d v a b
    | zero => intro k a b _ q; rw [mgo]; /-> k : ℕ;  a b : ℝ;  a✝ : I k = I 0 * a;  q : I (k + 1) = I 0 * b  ⊢ I (0 + k + 1) = I 0 * if 0 = 0 then b else mgo (0 - 1) (k + 1 + 1) d v b (d * b + ↑(k + 1) * v * a) -/ simpa
    | succ n ih =>
      --> ih : ∀ (k : ℕ) (a b : ℝ), I k = I 0 * a → I (k + 1) = I 0 * b → I (n + k + 1) = I 0 * mgo n (k + 1) d v a b
      --> ⊢ ∀ (k : ℕ) (a b : ℝ), I k = I 0 * a → I (k + 1) = I 0 * b → I (n + 1 + k + 1) = I 0 * mgo (n + 1) (k + 1) d v a b
      intro k a b p q; rw [mgo, if_neg (by simp), Nat.add_sub_cancel, ← ih _ _ _ q (by rw [h, Nat.add_sub_cancel, p, q]; /-> k : ℕ;  a b : ℝ;  p : I k = I 0 * a;  q : I (k + 1) = I 0 * b  ⊢ d * (I 0 * b) + ↑(k + 1) * v * (I 0 * a) = I 0 * (d * b + ↑(k + 1) * v * a) -/ ring)]
      --> k : ℕ;  a b : ℝ;  p : I k = I 0 * a;  q : I (k + 1) = I 0 * b
      --> ⊢ I (n + 1 + k + 1) = I (n + (k + 1) + 1)
      congr 1; /-> ⊢ n + 1 + k + 1 = n + (k + 1) + 1 -/ ring
  cases n; /-> ⊢ I 0 = I 0 * mom 0 d v -/ simp [mom]
  --> ⊢ I (n✝ + 1) = I 0 * mom (n✝ + 1) d v
  exact g _ 0 1 d (by simp) (by rw [h]; /-> ⊢ d * I 0 + ↑0 * v * I (0 - 1) = I 0 * d -/ simp [mul_comm])
lemma pgr {a} (h : 0 < a) (c o) (n : ℕ) : ∫ x, (x-o)^(n+1) * gg a c x = (c-o) * (∫ x, (x-o)^n * gg a c x) + n*(1/a/2)*∫ x, (x-o)^(n-1) * gg a c x := by
  have b (n) := (pgb h c o n).hi
  --> b : ∀ (n : ℕ), HI (fun x => (x - o) ^ n * gg a c x) (∫ (x : ℝ), (x - o) ^ n * gg a c x)
  have H := (((b (n-1)).cm n).add ((b n).cm (2*a*(c-o)))).sub ((b (n+1)).cm (2*a))
  --> H : HI (fun x => ↑n * ((x - o) ^ (n - 1) * gg a c x) + 2 * a * (c - o) * ((x - o) ^ n * gg a c x) - 2 * a * ((x - o) ^ (n + 1) * gg a c x)) (((↑n * ∫ (x : ℝ), (x - o) ^ (n - 1) * gg a c x) + 2 * a * (c - o) * ∫ (x : ℝ), (x - o) ^ n * gg a c x) - 2 * a * ∫ (x : ℝ), (x - o) ^ (n + 1) * gg a c x)
  have := H.e.symm.trans (integral_eq_zero_of_hasDerivAt_of_integrable (pgd a c o n) H.i (b n).i)
  --> this : ((↑n * ∫ (x : ℝ), (x - o) ^ (n - 1) * gg a c x) + 2 * a * (c - o) * ∫ (x : ℝ), (x - o) ^ n * gg a c x) - 2 * a * ∫ (x : ℝ), (x - o) ^ (n + 1) * gg a c x = 0
  field_simp; /-> ⊢ (∫ (x : ℝ), (x - o) ^ (n + 1) * gg a c x) * a * 2 = … * a * 2 + ↑n * … -/ linarith
lemma pgi {a} (h : 0 < a) (c o n) : HI (fun x => (x-o)^n * gg a c x) (√(π/a) * mom n (c-o) (1/a/2)) :=
  ⟨(pgb h c o n).i, by simpa [ggi] using momr (I := fun n => ∫ x, (x-o)^n * gg a c x) (pgr h c o) n⟩
lemma mom0 (d v) : mom 0 d v = 1 := by simp [mom]
lemma momS {a : ℝ} (h : 0 < a) (d n) : mom (n+1) d (1/a/2) = d * mom n d (1/a/2) + n*(1/a/2)*mom (n-1) d (1/a/2) := by
  have := pgr h d 0 n
  --> this : ∫ (x : ℝ), (x - 0) ^ (n + 1) * gg a d x = ((d - 0) * ∫ (x : ℝ), (x - 0) ^ n * gg a d x) + ↑n * (1 / a / 2) * ∫ (x : ℝ), (x - 0) ^ (n - 1) * gg a d x
  simp only [(pgi h _ _ _).e] at this; rw [sub_zero] at this
  --> this : √(π / a) * mom (n + 1) d (1 / a / 2) = d * (√(π / a) * mom n d (1 / a / 2)) + ↑n * (1 / a / 2) * (√(π / a) * mom (n - 1) d (1 / a / 2))
  apply mul_left_cancel₀ (a := √(π/a)) (by positivity); /-> ⊢ √(π / a) * mom (n + 1) d (1 / a / 2) = √(π / a) * (d * mom n d (1 / a / 2) + …) -/ linarith
lemma momE {a : ℝ} (h : 0 < a) (n) : mom n 0 (1/a/2) = if n%2 = 0 then df (n/2) * (1/a/2)^(n/2) else 0 := by
  induction n using Nat.twoStepInduction with
  --> ⊢ mom 0 0 (1 / a / 2) = if 0 % 2 = 0 then df (0 / 2) * (1 / a / 2) ^ (0 / 2) else 0
  | zero => rw [df]; /-> ⊢ mom 0 0 (1 / a / 2) = if 0 % 2 = 0 then (if 0 / 2 = 0 then 1 else ↑(2 * (0 / 2) - 1) * df (0 / 2 - 1)) * (1 / a / 2) ^ (0 / 2) else 0 -/ simp [mom0]
  --> ⊢ mom 1 0 (1 / a / 2) = if 1 % 2 = 0 then df (1 / 2) * (1 / a / 2) ^ (1 / 2) else 0
  | one => rw [momS h]; /-> ⊢ 0 * mom 0 0 (1 / a / 2) + ↑0 * (1 / a / 2) * mom (0 - 1) 0 (1 / a / 2) = … -/ simp
  | more n i _ =>
    --> i : mom n 0 (1 / a / 2) = if n % 2 = 0 then df (n / 2) * (1 / a / 2) ^ (n / 2) else 0
    --> a✝ : mom (n + 1) 0 (1 / a / 2) = if (n + 1) % 2 = 0 then df ((n + 1) / 2) * (1 / a / 2) ^ ((n + 1) / 2) else 0
    --> ⊢ mom (n + 2) 0 (1 / a / 2) = if (n + 2) % 2 = 0 then df ((n + 2) / 2) * (1 / a / 2) ^ ((n + 2) / 2) else 0
    rw [momS h, Nat.add_sub_cancel, i, Nat.add_mod_right, Nat.add_div_right _ two_pos, df.eq_1 (_+1)]
    --> ⊢ (0 * mom (n + 1) 0 (1 / a / 2) + ↑(n + 1) * (1 / a / 2) * if n % 2 = 0 then df (n / 2) * (1 / a / 2) ^ (n / 2) else 0) = if n % 2 = 0 then (if n / 2 + 1 = 0 then 1 else ↑(2 * (n / 2 + 1) - 1) * df (n / 2 + 1 - 1)) * (1 / a / 2) ^ (n / 2 + 1) else 0
    by_cases e : n%2 = 0
    --> e : n % 2 = 0
    · rw [show 2*(n/2+1)-1 = n+1 by omega]; simp [e]; /-> ⊢ (↑n + 1) * (a⁻¹ / 2) * (df (n / 2) * (a⁻¹ / 2) ^ (n / 2)) = (↑n + 1) * df (n / 2) * (a⁻¹ / 2) ^ (n / 2 + 1) -/ ring
    --> e : ¬n % 2 = 0
    · simp [e]
lemma ggm {a b : ℝ} (h : 0 < a+b) (c e x) : gg a c x * gg b e x = exp (-(a*b/(a+b))*(c-e)^2) * gg (a+b) ((a*c+b*e)/(a+b)) x := by
  simp only [gg, ← exp_add]; congr 1; field_simp; ring
def k0 (a c b e : ℝ) := √(π/(a+b)) * exp (-(a*b/(a+b))*(c-e)^2)
lemma pg2 {a b : ℝ} (h : 0 < a+b) (c e o n) : HI (fun x => (x-o)^n * gg a c x * gg b e x) (k0 a c b e * mom n (c-o+b*(e-c)/(a+b)) (1/(a+b)/2)) :=
  ((pgi h ((a*c+b*e)/(a+b)) o n).cm (exp (-(a*b/(a+b))*(c-e)^2))).of (fun x => by rw [mul_assoc, ggm h]; ring) (by
    --> ⊢ k0 a c b e * mom n (c - o + b * (e - c) / (a + b)) (1 / (a + b) / 2) = rexp (-(a * b / (a + b)) * (c - e) ^ 2) * (√(π / (a + b)) * mom n ((a * c + b * e) / (a + b) - o) (1 / (a + b) / 2))
    rw [show (a*c+b*e)/(a+b)-o = c-o+b*(e-c)/(a+b) by field_simp; ring, k0]; /-> ⊢ √(π / (a + b)) * … * mom n (c - o + b * (e - c) / (a + b)) (1 / (a + b) / 2) = rexp (-(a * b / (a + b)) * (c - e) ^ 2) * (√(π / (a + b)) * mom n (c - o + b * (e - c) / (a + b)) (1 / (a + b) / 2)) -/ ring)
lemma o1i {a b : ℝ} (h : 0 < a+b) (c e n) : HI (fun x => mn a c n x * mn b e 0 x) (k0 a c b e * o1 a c n b e) := by
  simpa [mn, o1] using pg2 h c e c n
def md (a c : ℝ) (n : ℕ) (x : ℝ) := n * mn a c (n-1) x - 2*a*mn a c (n+1) x
def ml (a c : ℝ) (n : ℕ) := lc (range 3) (dco a n) fun e => mn a c (n+2*e-2)
lemma mnd (a c n x) : HasDerivAt (mn a c n) (md a c n x) x := (pgd a c c n x).congr_deriv (by simp [md,mn])
lemma mdd (a c n x) : HasDerivAt (md a c n) (-ml a c n x) x :=
  (((mnd a c _ x).const_mul _).sub ((mnd a c _ x).const_mul _)).congr_deriv (by
    --> ⊢ ↑n * md a c (n - 1) x - 2 * a * md a c (n + 1) x = -ml a c n x
    rcases n with _|_|n <;> simp [md,ml,lc,dco,sum_range_succ] <;> ring)
lemma mdb {a} (h : 0 < a) (c n) : BI (md a c n) := ((mnb h c _).cm _).sub ((mnb h c _).cm _)
lemma mlb {a} (h : 0 < a) (c n) : BI (ml a c n) := .lc (fun _ _ => mnb h c _) _
def s3 (f g h : ℝ → ℝ) (x : Space) := f (x 0) * g (x 1) * h (x 2)
lemma s3d {f g h f' g' h' : ℝ → ℝ} (a : ∀ x, HasDerivAt f (f' x) x) (b : ∀ x, HasDerivAt g (g' x) x) (c : ∀ x, HasDerivAt h (h' x) x) :
    Differentiable ℝ (s3 f g h) ∧ DD 0 (s3 f g h) = s3 f' g h ∧ DD 1 (s3 f g h) = s3 f g' h ∧ DD 2 (s3 f g h) = s3 f g h' := by
  have p (k : Fin 3) (x : Space) := (EuclideanSpace.proj (𝕜 := ℝ) k).hasFDerivAt (x := x)
  --> p : ∀ (k : Fin 3) (x : Space), HasFDerivAt (⇑(EuclideanSpace.proj k)) (EuclideanSpace.proj k) x
  have H (x) : HasFDerivAt (s3 f g h) _ x := (((a _).comp_hasFDerivAt x (p 0 x)).mul ((b _).comp_hasFDerivAt x (p 1 x))).mul ((c _).comp_hasFDerivAt x (p 2 x))
  --> H : ∀ (x : Space), HasFDerivAt (s3 f g h) ((f ∘ ⇑(EuclideanSpace.proj 0) * g ∘ ⇑(EuclideanSpace.proj 1)) x • h' (x.ofLp 2) • EuclideanSpace.proj 2 + h (x.ofLp 2) • ((f ∘ ⇑(EuclideanSpace.proj 0)) x • g' ((EuclideanSpace.proj 1) x) • EuclideanSpace.proj 1 + (g ∘ ⇑(EuclideanSpace.proj 1)) x • f' ((EuclideanSpace.proj 0) x) • EuclideanSpace.proj 0)) x
  refine ⟨fun x => (H x).differentiableAt, ?_, ?_, ?_⟩ <;> ext x <;> simp [DD, (H x).fderiv, ee, s3] <;> ring
/-- `z` is minus the Laplacian of `y`. -/
structure Lap (y z : Space → ℝ) : Prop where
  g : Gd y
  b : BI z
  e : ∀ u, Gd u → KE u y = ip u z
lemma Lap.lc {ι} {s : Finset ι} {y z : ι → Space → ℝ} (h : ∀ i ∈ s, Lap (y i) (z i)) (c) : Lap (lc s c y) (lc s c z) :=
  ⟨.lc (fun i m => (h i m).g) c, .lc (fun i m => (h i m).b) c, fun u g => by
    --> ⊢ KE u (_root_.lc s c y) = ip u (_root_.lc s c z)
    simp only [KE, DDlc fun i m => (h i m).g.d, ipr (fun i m => (h i m).g.k _) (g.k _), ipr (fun i m => (h i m).b) g.b]
    --> ⊢ ∑ x, ∑ i ∈ s, c i * ip (DD x u) (DD x (y i)) = ∑ i ∈ s, c i * ip u (z i)
    rw [sum_comm]; /-> ⊢ ∑ y_1 ∈ s, ∑ x, c y_1 * ip (DD x u) (DD x (y y_1)) = ∑ i ∈ s, c i * ip u (z i) -/ exact sum_congr rfl fun i m => by rw [← (h i m).e u g, KE, mul_sum]⟩
def cg (a x y z : ℝ) (i j k : ℕ) := s3 (mn a x i) (mn a y j) (mn a z k)
def cL (a x y z : ℝ) (i j k : ℕ) (p : Space) := s3 (ml a x i) (mn a y j) (mn a z k) p + s3 (mn a x i) (ml a y j) (mn a z k) p + s3 (mn a x i) (mn a y j) (ml a z k) p
lemma cgL {a} (h : 0 < a) (x y z i j k) : Lap (cg a x y z i j k) (cL a x y z i j k) := by
  have n := mnb h; have d := mdb h; have l := mlb h
  --> n : ∀ (c : ℝ) (n : ℕ), BI (mn a c n);  d : ∀ (c : ℝ) (n : ℕ), BI (md a c n)
  --> l : ∀ (c : ℝ) (n : ℕ), BI (ml a c n)
  obtain ⟨D,d0,d1,d2⟩ := s3d (mnd a x i) (mnd a y j) (mnd a z k)
  --> D : Differentiable ℝ (s3 (mn a x i) (mn a y j) (mn a z k))
  --> d0 : DD 0 (s3 (mn a x i) (mn a y j) (mn a z k)) = s3 (md a x i) (mn a y j) (mn a z k)
  --> d1 : DD 1 (s3 (mn a x i) (mn a y j) (mn a z k)) = s3 (mn a x i) (md a y j) (mn a z k)
  --> d2 : DD 2 (s3 (mn a x i) (mn a y j) (mn a z k)) = s3 (mn a x i) (mn a y j) (md a z k)
  have b0 := (l x i).sep (n y j) (n z k)
  --> b0 : BI fun x_1 => ml a x i (x_1.ofLp 0) * mn a y j (x_1.ofLp 1) * mn a z k (x_1.ofLp 2)
  have b1 := (n x i).sep (l y j) (n z k)
  --> b1 : BI fun x_1 => mn a x i (x_1.ofLp 0) * ml a y j (x_1.ofLp 1) * mn a z k (x_1.ofLp 2)
  have b2 := (n x i).sep (n y j) (l z k)
  --> b2 : BI fun x_1 => mn a x i (x_1.ofLp 0) * mn a y j (x_1.ofLp 1) * ml a z k (x_1.ofLp 2)
  have G : Gd (cg a x y z i j k) := ⟨D, .sep (n _ _) (n _ _) (n _ _), fun t => by
    --> t : Fin 3  ⊢ BI (DD t (cg a x y z i j k))
    fin_cases t
    --> ⊢ BI (DD ((fun i => i) ⟨0, ⋯⟩) (cg a x y z i j k))
    exacts [(BI.sep (d _ _) (n _ _) (n _ _)).of (congrFun d0), (BI.sep (n _ _) (d _ _) (n _ _)).of (congrFun d1), (BI.sep (n _ _) (n _ _) (d _ _)).of (congrFun d2)]⟩
  refine ⟨G, (b0.add b1).add b2, fun u g => ?_⟩
  --> u : Space → ℝ;  g : Gd u  ⊢ KE u (cg a x y z i j k) = ip u (cL a x y z i j k)
  have P (t) {v w} (e : DD t (cg a x y z i j k) = v) (d : Differentiable ℝ v) (b : BI w) (q : ∀ x, DD t v x = -w x) : HI (fun x => u x * w x) (ip (DD t u) (DD t (cg a x y z i j k))) := by
    have bv := G.k t; rw [e] at bv ⊢
    --> bv : BI v  ⊢ HI (fun x => u x * w x) (ip (DD t u) v)
    have := integral_mul_fderiv_eq_neg_fderiv_mul_of_integrable (μ := volume) (f := u) (g := v) (v := ee t) ((g.k t).mul bv).i (g.b.mul ((b.cm (-1)).of (g := DD t v) (by simp [q]))).i (g.b.mul bv).i (fun x _ => g.d x) fun x _ => d x
    --> this : ∫ (x : Space), u x * (fderiv ℝ v x) (ee t) = -∫ (x : Space), (fderiv ℝ u x) (ee t) * v x
    simp only [DD] at q
    --> q : ∀ (x : Space), (fderiv ℝ v x) (ee t) = -w x
    exact ⟨(g.b.mul b).i, by simpa [q, integral_neg, ip, DD] using this⟩
  have e0 := s3d (mdd a x i) (mnd a y j) (mnd a z k)
  --> e0 : Differentiable ℝ (s3 (md a x i) (mn a y j) (mn a z k)) ∧ DD 0 (s3 (md a x i) (mn a y j) (mn a z k)) = s3 (fun x_1 => -ml a x i x_1) (mn a y j) (mn a z k) ∧ DD 1 (s3 (md a x i) (mn a y j) (mn a z k)) = s3 (md a x i) (md a y j) (mn a z k) ∧ DD 2 (s3 (md a x i) (mn a y j) (mn a z k)) = s3 (md a x i) (mn a y j) (md a z k)
  have e1 := s3d (mnd a x i) (mdd a y j) (mnd a z k)
  --> e1 : Differentiable ℝ (s3 (mn a x i) (md a y j) (mn a z k)) ∧ DD 0 (s3 (mn a x i) (md a y j) (mn a z k)) = s3 (md a x i) (md a y j) (mn a z k) ∧ DD 1 (s3 (mn a x i) (md a y j) (mn a z k)) = s3 (mn a x i) (fun x => -ml a y j x) (mn a z k) ∧ DD 2 (s3 (mn a x i) (md a y j) (mn a z k)) = s3 (mn a x i) (md a y j) (md a z k)
  have e2 := s3d (mnd a x i) (mnd a y j) (mdd a z k)
  --> e2 : Differentiable ℝ (s3 (mn a x i) (mn a y j) (md a z k)) ∧ DD 0 (s3 (mn a x i) (mn a y j) (md a z k)) = s3 (md a x i) (mn a y j) (md a z k) ∧ DD 1 (s3 (mn a x i) (mn a y j) (md a z k)) = s3 (mn a x i) (md a y j) (md a z k) ∧ DD 2 (s3 (mn a x i) (mn a y j) (md a z k)) = s3 (mn a x i) (mn a y j) fun x => -ml a z k x
  rw [KE, Fin.sum_univ_three]
  --> ⊢ ip (DD 0 u) (DD 0 (cg a x y z i j k)) + ip (DD 1 u) (DD 1 (cg a x y z i j k)) + ip (DD 2 u) (DD 2 (cg a x y z i j k)) = ip u (cL a x y z i j k)
  exact ((((P 0 d0 e0.1 b0 (by simp [e0,s3])).add (P 1 d1 e1.1 b1 (by simp [e1,s3]))).add (P 2 d2 e2.1 b2 (by simp [e2,s3]))).eq fun _ => by simp only [cL,s3]; ring).symm
lemma hsep {f g h : ℝ → ℝ} {a b c} (p : HI f a) (q : HI g b) (r : HI h c) : HI (fun x : Space => f (x 0) * g (x 1) * h (x 2)) (a*b*c) :=
  ⟨(((HI.mk (Integrable.fintype_prod (f := ![f,g,h]) fun i => by fin_cases i; exacts [p.i,q.i,r.i]) rfl).mp (PiLp.volume_preserving_ofLp (Fin 3))).of (fun x => by simp [Fin.prod_univ_three]) rfl).i, by rw [isep, p.e, q.e, r.e]⟩
lemma ovle (a b x y z u v w) : ovl a b ((x-u)^2+(y-v)^2+(z-w)^2) = k0 a x b u * k0 a y b v * k0 a z b w := by
  simp only [ovl, vol, k0, mul_add, exp_add]; /-> ⊢ √(π / (a + b)) ^ 3 * (rexp (-(a * b / (a + b)) * (x - u) ^ 2) * rexp (-(a * b / (a + b)) * (y - v) ^ 2) * rexp (-(a * b / (a + b)) * (z - w) ^ 2)) = √(π / (a + b)) * rexp (-(a * b / (a + b)) * (x - u) ^ 2) * (√(π / (a + b)) * rexp (-(a * b / (a + b)) * (y - v) ^ 2)) * (√(π / (a + b)) * rexp (-(a * b / (a + b)) * (z - w) ^ 2)) -/ ring
lemma G3h {a b : ℝ} (h : 0 < a+b) (c e) : HI (fun x => G3 a c x * G3 b e x) (ovl a b (‖c-e‖^2)) :=
  (hsep (o1i h (c 0) (e 0) 0) (o1i h (c 1) (e 1) 0) (o1i h (c 2) (e 2) 0)).of (fun x => by simp only [G3e,mn]; ring) (by simp [nsq, ovle, o1, mom0])
lemma o2i {a b : ℝ} (h : 0 < a+b) (c e n) : HI (fun x => ml a c n x * mn b e 0 x) (k0 a c b e * o2 a c n b e) :=
  (HI.sum (range 3) fun f _ => (o1i h c e (n+2*f-2)).cm (dco a n f)).of (fun x => by simp only [ml,lc]; sring) (by simp only [o2]; /-> ⊢ k0 a c b e * ∑ f ∈ range 3, dco a n f * o1 a c (n + 2 * f - 2) b e = ∑ i ∈ range 3, dco a n i * (k0 a c b e * o1 a c (n + 2 * i - 2) b e) -/ sring)
lemma cgs {a b : ℝ} (h : 0 < a+b) (x y z i j k u v w) : ip (cg a x y z i j k) (cg b u v w 0 0 0) = ovl a b ((x-u)^2+(y-v)^2+(z-w)^2) * (o1 a x i b u * o1 a y j b v * o1 a z k b w) :=
  ((hsep (o1i h x u i) (o1i h y v j) (o1i h z w k)).of (fun _ => by simp only [cg,s3]; ring) (by rw [ovle]; ring)).e
lemma cLs {a b : ℝ} (h : 0 < a+b) (x y z i j k u v w) : ip (cL a x y z i j k) (cg b u v w 0 0 0) = ovl a b ((x-u)^2+(y-v)^2+(z-w)^2) *
    (o2 a x i b u * o1 a y j b v * o1 a z k b w + o1 a x i b u * o2 a y j b v * o1 a z k b w + o1 a x i b u * o1 a y j b v * o2 a z k b w) :=
  ((((hsep (o2i h x u i) (o1i h y v j) (o1i h z w k)).add (hsep (o1i h x u i) (o2i h y v j) (o1i h z w k))).add (hsep (o1i h x u i) (o1i h y v j) (o2i h z w k))).of (fun _ => by simp only [cg,cL,s3]; ring) (by rw [ovle]; ring)).e
lemma Lap.sy {y z u v} (a : Lap y z) (b : Lap u v) : ip y v = ip z u := by rw [← b.e y a.g, ipc, ← a.e u b.g]; /-> ⊢ KE y u = KE u y -/ exact sum_congr rfl fun _ _ => ipc _ _
lemma ml0 (a c x) : ml a c 0 x = (2*a-4*a^2*(x-c)^2) * gg a c x := by simp [ml,lc,dco,sum_range_succ,mn]; /-> ⊢ 2 * a * gg a c x + -(4 * a ^ 2 * ((x - c) ^ 2 * gg a c x)) = (2 * a - 4 * a ^ 2 * (x - c) ^ 2) * gg a c x -/ ring
lemma o20 {a b : ℝ} (h : 0 < a+b) (c e) : o2 a c 0 b e = 2*(a*b/(a+b)) - 4*(a*b/(a+b))^2*(c-e)^2 := by
  simp only [o2,o1,dco,sum_range_succ,sum_range_zero, Nat.reduceMul, Nat.reduceAdd, Nat.reduceSub, momS h, mom0]; norm_num; field_simp; /-> ⊢ a * (2 ^ 2 * (a + b) ^ 2 + -(a * 4 * (2 * b ^ 2 * (e - c) ^ 2 + (a + b)))) = 2 * a * b * (2 * (a + b) - a * 4 * b * (c - e) ^ 2) -/ ring
lemma cLL {a b : ℝ} (h : 0 < a+b) (x y z u v w) : ip (cL a x y z 0 0 0) (cL b u v w 0 0 0) = ss a b ((x-u)^2+(y-v)^2+(z-w)^2) 0 0 1 := by
  obtain ⟨m,hm⟩ : ∃ m, m = a*b/(a+b) := ⟨_,rfl⟩
  have A (c e) := o1i h c e 0
  --> A : ∀ (c e : ℝ), HI (fun x => mn a c 0 x * mn b e 0 x) (k0 a c b e * o1 a c 0 b e)
  have B (c e) := o2i h c e 0
  --> B : ∀ (c e : ℝ), HI (fun x => ml a c 0 x * mn b e 0 x) (k0 a c b e * o2 a c 0 b e)
  have C (c e) : HI (fun x => ml b e 0 x * mn a c 0 x) (k0 a c b e * o2 a c 0 b e) := (o2i (add_comm a b ▸ h) e c 0).of (fun _ => rfl) (by
    --> c e : ℝ  ⊢ k0 a c b e * o2 a c 0 b e = k0 b e a c * o2 b e 0 a c
    rw [o20 h, o20 (add_comm a b ▸ h), k0, k0, add_comm b, mul_comm b, sub_sq_comm])
  have D (c e) : HI (fun x => ml a c 0 x * ml b e 0 x) (k0 a c b e * (12*m^2-48*m^3*(c-e)^2+16*m^4*(c-e)^4)) := by
    have p (n) := (((o1i h c e n).cm (2*b-4*b^2*(c-e)^2)).sub ((o1i h c e (n+1)).cm (8*b^2*(c-e)))).sub ((o1i h c e (n+2)).cm (4*b^2))
    --> p : ∀ (n : ℕ), HI (fun x => (2 * b - 4 * b ^ 2 * (c - e) ^ 2) * (mn a c n x * mn b e 0 x) - 8 * b ^ 2 * (c - e) * (mn a c (n + 1) x * mn b e 0 x) - 4 * b ^ 2 * (mn a c (n + 2) x * mn b e 0 x)) ((2 * b - 4 * b ^ 2 * (c - e) ^ 2) * (k0 a c b e * o1 a c n b e) - 8 * b ^ 2 * (c - e) * (k0 a c b e * o1 a c (n + 1) b e) - 4 * b ^ 2 * (k0 a c b e * o1 a c (n + 2) b e))
    refine (((p 0).cm (2*a)).sub ((p 2).cm (4*a^2))).of (fun x => by simp only [ml0,mn]; ring) ?_
    --> ⊢ k0 a c b e * … = 2 * a * ((2 * b - 4 * b ^ 2 * (c - e) ^ 2) * (k0 a c b e * o1 a c 0 b e) - 8 * b ^ 2 * (c - e) * (k0 a c b e * o1 a c (0 + 1) b e) - 4 * b ^ 2 * (k0 a c b e * o1 a c (0 + 2) b e)) - 4 * a ^ 2 * ((2 * b - 4 * b ^ 2 * (c - e) ^ 2) * (k0 a c b e * o1 a c 2 b e) - 8 * b ^ 2 * (c - e) * (k0 a c b e * o1 a c (2 + 1) b e) - 4 * b ^ 2 * (k0 a c b e * o1 a c (2 + 2) b e))
    simp only [o1, Nat.reduceAdd, Nat.reduceSub, momS h, mom0, hm]; push_cast; field_simp; ring
  refine ((((((((((hsep (D x u) (A y v) (A z w)).add (hsep (A x u) (D y v) (A z w))).add (hsep (A x u) (A y v) (D z w))).add
    (hsep (B x u) (C y v) (A z w))).add (hsep (C x u) (B y v) (A z w))).add (hsep (B x u) (A y v) (C z w))).add (hsep (C x u) (A y v) (B z w))).add
    (hsep (A x u) (B y v) (C z w))).add (hsep (A x u) (C y v) (B z w))).of (fun _ => by simp only [cL,s3]; ring) ?_).e
  simp only [ss]; rw [← neg_mul, ← ovl, ovle]; simp only [o20 h, o1, mom0, ← hm]; ring
def cb (p : ℝ) (f : Space → ℝ) (q : ℝ) (g : Space → ℝ) (x : Space) := p * f x + q * g x
lemma cbb {f g} (a : BI f) (b : BI g) (p q) : BI (cb p f q g) := (a.cm p).add (b.cm q)
lemma cbl {f g h} (a : BI f) (b : BI g) (c : BI h) (p q) : ip (cb p f q g) h = p * ip f h + q * ip g h :=
  (((a.h c).cm p).add ((b.h c).cm q)).eq fun _ => by rw [cb]; /-> ⊢ (p * f x✝ + q * g x✝) * h x✝ = p * (f x✝ * h x✝) + q * (g x✝ * h x✝) -/ ring
lemma cbr {f g h} (a : BI f) (b : BI g) (c : BI h) (p q) : ip h (cb p f q g) = p * ip h f + q * ip h g := by simp only [ipc h, cbl a b c]
lemma ssi {a b : ℝ} (h : 0 < a) (k : 0 < b) (x y z u v w p q r s) :
    ip (cb p (cg a x y z 0 0 0) q (cL a x y z 0 0 0)) (cb r (cg b u v w 0 0 0) s (cL b u v w 0 0 0)) = ss a b ((x-u)^2+(y-v)^2+(z-w)^2) (p*r) (p*s+q*r) (q*s) := by
  have A := cgL h x y z 0 0 0; have B := cgL k u v w 0 0 0; have l := add_pos h k
  --> A : Lap (cg a x y z 0 0 0) (cL a x y z 0 0 0);  B : Lap (cg b u v w 0 0 0) (cL b u v w 0 0 0)
  --> l : 0 < a + b
  rw [cbl A.g.b A.b (cbb B.g.b B.b _ _), cbr B.g.b B.b A.g.b, cbr B.g.b B.b A.b, A.sy B, cgs l, cLs l, cLL l]
  simp only [ss, ovl, o20 l, o1, mom0, neg_mul]; generalize a*b/(a+b) = m; generalize exp _ = e; /-> m e : ℝ  ⊢ (long) -/ ring
def ax (c : ℝ) : Space := !₂[0,0,c]
lemma axn (c e) : ‖ax c - ax e‖^2 = (c-e)^2 := by simp [nsq,ax]
lemma Gax (a c x) : G3 a (ax c) x = gg a 0 (x 0) * gg a 0 (x 1) * gg a c (x 2) := G3e _ _ _
lemma Gm {a b : ℝ} (h : 0 < a+b) (c e x) : G3 a (ax c) x * G3 b (ax e) x = exp (-(a*b/(a+b))*(c-e)^2) * G3 (a+b) (ax ((a*c+b*e)/(a+b))) x := by
  simp only [Gax, gg, ← exp_add]; congr 1; field_simp; ring
def pf (i j : ℕ) := if i%2 = 0 ∧ j%2 = 0 then df (i/2) * df (j/2) else 0
lemma primi {p b : ℝ} (h : 0 < p) (k : 0 ≤ b) (c o e i j n) : HI (fun x : Space => G3 b (ax e) x * (x 0^i * x 1^j * (x 2-o)^n * G3 p (ax c) x))
    (pf i j * √π^3/2^(i/2+j/2) * prim p c (c-o) b e (i/2+j/2) n) := by
  have l : 0 < p+b := by positivity
  refine (hsep (pg2 l 0 0 0 i) (pg2 l 0 0 0 j) (pg2 l c e o n)).of (fun x => by simp only [Gax]; ring) ?_
  --> ⊢ … * … = k0 p 0 b 0 * mom i (0 - 0 + b * (0 - 0) / (p + b)) (1 / (p + b) / 2) * (k0 p 0 b 0 * mom j (0 - 0 + b * (0 - 0) / (p + b)) (1 / (p + b) / 2)) * (k0 p c b e * mom n (c - o + b * (e - c) / (p + b)) (1 / (p + b) / 2))
  have m (d v) : (if n = 0 then 1 else mom n d v) = mom n d v := by split_ifs with h <;> simp [h,mom0]
  simp only [prim, m, k0, sub_self, mul_zero, zero_div, add_zero, momE l, pf]
  rw [show -p*(e-c)*(b*(1/(p+b))*(e-c)) = -(p*b/(p+b))*(c-e)^2 by ring, show b*(1/(p+b))*(e-c) = b*(e-c)/(p+b) by ring, div_eq_mul_one_div π, sqrt_mul pi_pos.le,
    zero_pow two_ne_zero, mul_zero, exp_zero]
  have q := sq_sqrt (one_div_pos.2 l).le
  --> q : √(1 / (p + b)) ^ 2 = 1 / (p + b)  ⊢ (long)
  generalize √(1/(p+b)) = s at q; rw [← q]; generalize mom _ _ _ = u; generalize exp _ = v
  --> s : ℝ;  q : s ^ 2 = 1 / (p + b);  u v : ℝ
  --> ⊢ (if i % 2 = 0 ∧ j % 2 = 0 then df (i / 2) * df (j / 2) else 0) * √π ^ 3 / 2 ^ (i / 2 + j / 2) * ((s ^ 2) ^ (i / 2 + j / 2 + 1) * s * v * u) = (√π * s * 1 * if i % 2 = 0 then df (i / 2) * (s ^ 2 / 2) ^ (i / 2) else 0) * (√π * s * 1 * if j % 2 = 0 then df (j / 2) * (s ^ 2 / 2) ^ (j / 2) else 0) * (√π * s * v * u)
  by_cases a : i%2 = 0 <;> by_cases b : j%2 = 0 <;> simp [a,b, div_pow]
  --> k : 0 ≤ b✝;  l : 0 < p + b✝;  q : s ^ 2 = 1 / (p + b✝);  a : i % 2 = 0;  b : j % 2 = 0
  --> ⊢ df (i / 2) * df (j / 2) * √π ^ 3 / 2 ^ (i / 2 + j / 2) * … = √π * s * (df (i / 2) * ((s ^ 2) ^ (i / 2) / 2 ^ (i / 2))) * (√π * s * (df (j / 2) * ((s ^ 2) ^ (j / 2) / 2 ^ (j / 2)))) * (√π * s * v * u)
  field_simp; /-> ⊢ df (i / 2) * df (j / 2) * s * (s ^ 2) ^ (i / 2 + j / 2 + 1) * v * u * 2 ^ (i / 2) * 2 ^ (j / 2) = df (i / 2) * df (j / 2) * 2 ^ (i / 2 + j / 2) * s ^ 3 * v * u * (s ^ 2) ^ (i / 2) * (s ^ 2) ^ (j / 2) -/ ring
lemma trisum (n) (f : ℕ → ℕ → ℝ) (h : ∀ i < n, ∀ j < n, f i j = f j i) : ∑ i ∈ range n, ∑ j ∈ range (i+1), two i j * f i j = ∑ i ∈ range n, ∑ j ∈ range n, f i j := by
  induction n with
  | zero => simp
  | succ n ih =>
    rw [sum_range_succ, ih (by grind)]; simp only [sum_range_succ, sum_add_distrib]
    rw [sum_congr rfl (f := fun j => two n j * f n j) (g := fun j => f j n + f n j) fun j m => by
      have := mem_range.1 m; rw [h j (by omega) n (by omega)]; simp [two, this.ne']; ring]
    simp [two, sum_add_distrib]; ring
lemma tripsd {n} {f : ℕ → ℕ → ℝ} (p : psd n fun i j => if j ≤ i then two i j * f i j else 0) (h : ∀ i < n, ∀ j < n, f i j = f j i) : Pos (range n) f := fun x =>
  (p x).trans_eq (by
    --> ⊢ ∑ i ∈ range n, ∑ j ∈ range n, x i * (fun i j => if j ≤ i then two i j * f i j else 0) i j * x j = ∑ i ∈ range n, ∑ j ∈ range n, x i * f i j * x j
    rw [← trisum n (fun i j => x i * f i j * x j) fun i a j b => by rw [h i a j b]; /-> i : ℕ;  a : i < n;  j : ℕ;  b : j < n  ⊢ x i * f j i * x j = x j * f j i * x i -/ ring]
    --> ⊢ … = ∑ i ∈ range n, ∑ j ∈ range (i + 1), two i j * (x i * f i j * x j)
    refine sum_congr rfl fun i m => ?_
    --> i : ℕ;  m : i ∈ range n
    --> ⊢ ∑ j ∈ range n, x i * (fun i j => if j ≤ i then two i j * f i j else 0) i j * x j = ∑ j ∈ range (i + 1), two i j * (x i * f i j * x j)
    rw [show range (i+1) = (range n).filter (· ≤ i) by grind, sum_filter]; scg; dsimp only; /-> x✝ : x✝¹ ∈ range n  ⊢ (x i * if x✝¹ ≤ i then two i x✝¹ * f i x✝¹ else 0) * x x✝¹ = if x✝¹ ≤ i then two i x✝¹ * (x i * f i x✝¹ * x x✝¹) else 0 -/ split_ifs <;> ring)
def UU (x : Space) := ∑ t ∈ range nU, uw t * G3 (ua t) (ax (uc t)) x
def WW (W : ℕ) (x : Space) := if W = 0 then 1 else if W = 1 then UU x else if W = 2 then UU x * UU x else ∑ A ∈ range 4, ∑ t ∈ range (gn 10), -ZN A * gw 10 t * G3 (ga 10 t) (ax (RN A)) x
open Lean in
macro "fct " H:ident n:num : term => do
  let mut t : Term := H
  for _ in [0:n.getNat] do t ← `(And.right $t)
  `(And.left $t)
def ph (i : ℕ) := cg (sa (shl i)) 0 0 (sc (shl i)) (pw i 0) (pw i 1) (pw i 2)
def pL (i : ℕ) := cL (sa (shl i)) 0 0 (sc (shl i)) (pw i 0) (pw i 1) (pw i 2)
def pX (t i : ℕ) := if t = 1 then pL i else ph i
def EE (z : ℕ × ℕ) (x : Space) := WW (z.2/2) x * pX z.2 z.1 x
variable (H : Facts)
include H
lemma uap {t} (h : t ∈ range nU) : 0 < ua t := (fct H 4).2.2.1 t (mem_range.1 h)
lemma gap {l t} (h : l < 13) (k : t ∈ range (gn l)) : 0 ≤ ga l t := (fct H 1) l h t (mem_range.1 k)
lemma UUb : BM UU := .sum fun t h => (BM.const _).mul (G3b (uap H h).le _)
lemma wsumi {p : ℝ} (h : 0 < p) (W c o i j n) : HI (fun x : Space => WW W x * (x 0^i * x 1^j * (x 2-o)^n * G3 p (ax c) x))
    (pf i j * √π^3/2^(i/2+j/2) * wsum W p c (c-o) (i/2+j/2) n) := by
  have P {b} (k : 0 ≤ b) (e) := primi h k c o e i j n
  --> P : ∀ {b : ℝ}, 0 ≤ b → ∀ (e : ℝ), HI (fun x => G3 b (ax e) x * (x.ofLp 0 ^ i * x.ofLp 1 ^ j * (x.ofLp 2 - o) ^ n * G3 p (ax c) x)) (pf i j * √π ^ 3 / 2 ^ (i / 2 + j / 2) * prim p c (c - o) b e (i / 2 + j / 2) n)
  unfold WW wsum; split_ifs
  --> h✝ : W = 0  ⊢ HI (fun x => 1 * …) (… * prim p c (c - o) 0 0 (i / 2 + j / 2) n)
  · exact (P le_rfl 0).of (by simp [G3]) rfl
  --> h✝¹ : ¬W = 0;  h✝ : W = 1
  --> ⊢ HI (fun x => UU x * …) (… * ∑ t ∈ range nU, uw t * prim p c (c - o) (ua t) (uc t) (i / 2 + j / 2) n)
  · exact (HI.sum _ fun t m => (P (uap H m).le (uc t)).cm (uw t)).of (fun x => by rw [UU]; sring) (by sring)
  --> h✝² : ¬W = 0;  h✝¹ : ¬W = 1;  h✝ : W = 2
  --> ⊢ HI (fun x => UU x * UU x * …) (… * ∑ t ∈ range nU, if uw t = 0 then 0 else ∑ u ∈ range (t + 1), if uw u = 0 then 0 else vw t u * prim p c (c - o) (ua t + ua u) (vc t u) (i / 2 + j / 2) n)
  · have l {t u} (m : t ∈ range nU) (k : u ∈ range (t+1)) : 0 < ua t + ua u := add_pos (uap H m) (uap H (by simp at *; /-> t u : ℕ;  m : t < nU;  k : u ≤ t  ⊢ u < nU -/ omega))
    refine (HI.sum _ fun t m => .sum _ fun u k => (P (l m k).le (vc t u)).cm (vw t u)).of (fun x => ?_) ?_
    --> x : Space
    --> ⊢ … = ∑ i_1 ∈ range nU, ∑ i_2 ∈ range (i_1 + 1), vw i_1 i_2 * (G3 (ua i_1 + ua i_2) (ax (vc i_1 i_2)) x * (x.ofLp 0 ^ i * x.ofLp 1 ^ j * (x.ofLp 2 - o) ^ n * G3 p (ax c) x))
    · rw [UU, sum_mul_sum, ← trisum _ _ fun _ _ _ _ => mul_comm _ _]; simp only [sum_mul]
      --> ⊢ ∑ x_1 ∈ range nU, ∑ i_1 ∈ range (x_1 + 1), two x_1 i_1 * (uw x_1 * G3 (ua x_1) (ax (uc x_1)) x * (uw i_1 * G3 (ua i_1) (ax (uc i_1)) x)) * … = ∑ x_1 ∈ range nU, ∑ x_2 ∈ range (x_1 + 1), vw x_1 x_2 * (G3 (ua x_1 + ua x_2) (ax (vc x_1 x_2)) x * …)
      refine sum_congr rfl fun t m => sum_congr rfl fun u k => ?_
      --> t : ℕ;  m : t ∈ range nU;  u : ℕ;  k : u ∈ range (t + 1)
      --> ⊢ two t u * (uw t * G3 (ua t) (ax (uc t)) x * (uw u * G3 (ua u) (ax (uc u)) x)) * … = vw t u * (G3 (ua t + ua u) (ax (vc t u)) x * …)
      rw [mul_mul_mul_comm (uw t), Gm (l m k), vw, vc]; /-> ⊢ two t u * (uw t * uw u * (rexp (-(ua t * ua u / (ua t + ua u)) * (uc t - uc u) ^ 2) * G3 (ua t + ua u) (ax ((ua t * uc t + ua u * uc u) / (ua t + ua u))) x)) * … = two t u * (uw t * uw u) * rexp (-(ua t * ua u / (ua t + ua u)) * (uc t - uc u) ^ 2) * (G3 (ua t + ua u) (ax ((ua t * uc t + ua u * uc u) / (ua t + ua u))) x * …) -/ ring
    --> ⊢ … = ∑ i_1 ∈ range nU, ∑ i_2 ∈ range (i_1 + 1), vw i_1 i_2 * (pf i j * √π ^ 3 / 2 ^ (i / 2 + j / 2) * prim p c (c - o) (ua i_1 + ua i_2) (vc i_1 i_2) (i / 2 + j / 2) n)
    · rw [mul_sum]; scg; split_ifs with z; /-> x✝ : x✝¹ ∈ range nU;  z : uw x✝¹ = 0  ⊢ … * 0 = ∑ i_1 ∈ range (x✝¹ + 1), vw x✝¹ i_1 * (… * prim p c (c - o) (ua x✝¹ + ua i_1) (vc x✝¹ i_1) (i / 2 + j / 2) n) -/ simp [vw,z]
      --> x✝ : x✝¹ ∈ range nU;  z : ¬uw x✝¹ = 0
      --> ⊢ (… * ∑ u ∈ range (x✝¹ + 1), if uw u = 0 then 0 else vw x✝¹ u * prim p c (c - o) (ua x✝¹ + ua u) (vc x✝¹ u) (i / 2 + j / 2) n) = ∑ i_1 ∈ range (x✝¹ + 1), vw x✝¹ i_1 * (… * prim p c (c - o) (ua x✝¹ + ua i_1) (vc x✝¹ i_1) (i / 2 + j / 2) n)
      rw [mul_sum]; scg; split_ifs with z; simp [vw,z]; /-> x✝² : x✝³ ∈ range nU;  z✝ : ¬uw x✝³ = 0;  x✝ : x✝¹ ∈ range (x✝³ + 1)  ⊢ … * (vw x✝³ x✝¹ * prim p c (c - o) (ua x✝³ + ua x✝¹) (vc x✝³ x✝¹) (i / 2 + j / 2) n) = vw x✝³ x✝¹ * (… * prim p c (c - o) (ua x✝³ + ua x✝¹) (vc x✝³ x✝¹) (i / 2 + j / 2) n) -/ ring
  --> h✝² : ¬W = 0;  h✝¹ : ¬W = 1;  h✝ : ¬W = 2
  --> ⊢ HI (fun x => (∑ A ∈ range 4, ∑ t ∈ range (gn 10), -ZN A * gw 10 t * G3 (ga 10 t) (ax (RN A)) x) * …) (… * ∑ A ∈ range 4, ∑ t ∈ range (gn 10), -ZN A * gw 10 t * prim p c (c - o) (ga 10 t) (RN A) (i / 2 + j / 2) n)
  · exact (HI.sum (range 4) fun A _ => .sum _ fun t m => (P (gap H (l := 10) (by omega) m) (RN A)).cm (-ZN A * gw 10 t)).of (fun x => by sring) (by sring)
lemma hrri {s r} (a : 0 < sa s) (b : 0 < sa r) (W i j n l) : HI (fun x : Space => WW W x * (x 0^i * x 1^j * (x 2-sc s)^n * (x 2-sc r)^l * (G3 (sa s) (ax (sc s)) x * G3 (sa r) (ax (sc r)) x)))
    (pf i j * hrr W s r (i/2+j/2) n l) := by
  induction l generalizing n with
  | zero =>
    --> ⊢ HI (fun x => WW W x * (… * (x.ofLp 2 - sc r) ^ 0 * …)) (pf i j * hrr W s r (i / 2 + j / 2) n 0)
    have e (m) : hrr W s r m n 0 = mdir W s r m n := by rw [hrr, if_pos rfl, mget, mtab]; /-> ⊢ (if (r ≤ s ∧ 2 * m + n + 2 * W ≤ sdeg s + sdeg r + 4) ∧ s < nS then if r ≤ s ∧ 2 * m + n + 2 * W ≤ sdeg s + sdeg r + 4 then mdir W s r m n else 0 else mdir W s r m n) = mdir W s r m n -/ split_ifs <;> tauto
    exact ((wsumi H (add_pos a b) W ((sa s*sc s+sa r*sc r)/(sa s+sa r)) (sc s) i j n).cm (exp (-(sa s*sa r/(sa s+sa r))*(sc s-sc r)^2))).of
      (fun x => by rw [Gm (add_pos a b)]; ring) (by simp only [e, mdir]; push_cast; ring)
  --> ih : ∀ (n : ℕ), HI (fun x => WW W x * (x.ofLp 0 ^ i * x.ofLp 1 ^ j * (x.ofLp 2 - sc s) ^ n * (x.ofLp 2 - sc r) ^ l * (G3 (sa s) (ax (sc s)) x * G3 (sa r) (ax (sc r)) x))) (pf i j * hrr W s r (i / 2 + j / 2) n l)
  --> ⊢ HI (fun x => WW W x * (… * (x.ofLp 2 - sc r) ^ (l + 1) * …)) (pf i j * hrr W s r (i / 2 + j / 2) n (l + 1))
  | succ l ih => exact ((ih (n+1)).add ((ih n).cm (sc s-sc r))).of (fun x => by ring) (by rw [hrr]; simp; /-> ⊢ pf i j * (hrr W s r (i / 2 + j / 2) (n + 1) l + (sc s - sc r) * hrr W s r (i / 2 + j / 2) n l) = pf i j * hrr W s r (i / 2 + j / 2) (n + 1) l + (sc s - sc r) * (pf i j * hrr W s r (i / 2 + j / 2) n l) -/ ring)
lemma eli {s r} (a : 0 < sa s) (b : 0 < sa r) (W i j n i' j' l) : HI (fun x => WW W x * (cg (sa s) 0 0 (sc s) i j n x * cg (sa r) 0 0 (sc r) i' j' l x)) (el W s r (i+i') (j+j') n l) := by
  by_cases h : r ≤ s
  --> h : r ≤ s
  · exact (hrri H a b W (i+i') (j+j') n l).of (fun x => by simp only [cg,s3,mn,Gax,sub_zero]; generalize x 2-sc s = u; generalize x 2-sc r = v; ring) (by simp [el,pf,h])
  --> h : ¬r ≤ s
  · exact (hrri H b a W (i+i') (j+j') l n).of (fun x => by simp only [cg,s3,mn,Gax,sub_zero]; generalize x 2-sc s = u; generalize x 2-sc r = v; ring) (by simp [el,pf,h])
lemma phL {i} (h : i < nB+nH) : Lap (ph i) (pL i) := cgL ((fct H 5).1 i h) ..
lemma enti {i j} (a : i < nB+nH) (b : j < nB+nH) (W t u) : HI (fun x => WW W x * (pX t i x * pX u j x)) (ent W t i u j) := by
  have e (t i x) : pX t i x = ∑ e ∈ range (nx t), xco t i e * cg (sa (shl i)) 0 0 (sc (shl i)) (xpw t i e 0) (xpw t i e 1) (xpw t i e 2) x := by
    by_cases h : t = 1 <;> simp [pX,nx,xco,xpw,h,ph,pL,cL,cg,s3,ml,lc,sum_range_succ]; /-> h : t = 1  ⊢ (long) -/ ring
  exact (HI.sum (range (nx t)) fun e _ => .sum (range (nx u)) fun f _ => (eli H ((fct H 5).1 i a) ((fct H 5).1 j b) W (xpw t i e 0) (xpw t i e 1) (xpw t i e 2) (xpw u j f 0) (xpw u j f 1) (xpw u j f 2)).cm (xco t i e * xco u j f)).of (fun x => by rw [e,e,sum_mul_sum]; sring) rfl
lemma Gri {i j t u} (a : i < nB) (b : j < nB) (c : t < 3) (d : u < 3) : ip (EE (i,t)) (EE (j,u)) = Gr i t j u := by
  have k {i j t u} (a : i < nB) (b : j < nB) (c : t < 3) (d : u < 3) : ip (EE (i,t)) (EE (j,u)) = ent (t/2+u/2) t i u j :=
    (enti H (by omega) (by omega) _ _ _).eq fun x => by interval_cases t <;> interval_cases u <;> simp [EE,WW] <;> ring
  unfold Gr Gh; split_ifs; exact k a b c d; rw [ipc, k b a d c]; /-> h✝¹ : ¬j ≤ i;  h✝ : ¬i ≤ j  ⊢ ip (EE (i, t)) (EE (j, u)) = 0 -/ omega
lemma EEb : ∀ z ∈ range nB ×ˢ range 3, BI (EE z) := by
  rintro ⟨i,t⟩ h; simp at h; obtain ⟨a,c⟩ := h
  --> i t : ℕ;  a : i < nB;  c : t < 3  ⊢ BI (EE (i, t))
  have l := phL H (i := i) (by omega)
  --> l : Lap (ph i) (pL i)
  interval_cases t
  --> c : 0 < 3  ⊢ BI (EE (i, 0))
  exacts [l.g.b.of (by simp [EE,WW,pX]), l.b.of (by simp [EE,WW,pX]), ((UUb H).mi l.g.b).of (by simp [EE,WW,pX])]
end Numerics
end
noncomputable section
open MeasureTheory Finset Real
namespace Numerics
def Q2 (p P q Q g a c : ℝ) (n k : ℕ) (z : ℝ × ℝ) := (z.1-a)^n * gg p P z.1 * ((z.2-c)^k * gg q Q z.2) * gg g z.2 z.1
lemma ggs (g x y) : gg g x y = gg g y x := by rw [gg, gg, sub_sq_comm]
section
variable {p q g : ℝ} (hp : 0 < p) (hq : 0 < q) (hg : 0 ≤ g)
include hp hq hg
lemma Q2b (P Q a c n k) : BI (Q2 p P q Q g a c n k) := ((pgb hp P a n).ten (pgb hq Q c k)).mb (bmexp hg (by fun_prop))
lemma Q2r (P Q a c) (n k : ℕ) : n * (∫ z, Q2 p P q Q g a c (n-1) k z) + (2*p*(P-a)+2*g*(c-a)) * (∫ z, Q2 p P q Q g a c n k z)
    - 2*(p+g) * (∫ z, Q2 p P q Q g a c (n+1) k z) + 2*g*(∫ z, Q2 p P q Q g a c n (k+1) z) = 0 := by
  have b (n k) := (Q2b hp hq hg P Q a c n k).hi
  --> b : ∀ (n k : ℕ), HI (Q2 p P q Q g a c n k) (∫ (x : ℝ × ℝ), Q2 p P q Q g a c n k x)
  have H := ((((b (n-1) k).cm n).add ((b n k).cm (2*p*(P-a)+2*g*(c-a)))).sub ((b (n+1) k).cm (2*(p+g)))).add ((b n (k+1)).cm (2*g))
  rw [← (fub H).e]; apply integral_eq_zero_of_ae
  --> ⊢ (fun a_1 => ∫ (x : ℝ), ↑n * Q2 p P q Q g a c (n - 1) k (x, a_1) + (2 * p * (P - a) + 2 * g * (c - a)) * Q2 p P q Q g a c n k (x, a_1) - 2 * (p + g) * Q2 p P q Q g a c (n + 1) k (x, a_1) + 2 * g * Q2 p P q Q g a c n (k + 1) (x, a_1)) =ᵐ[volume] 0
  filter_upwards [H.i.prod_left_ae, (b n k).i.prod_left_ae] with y i j
  --> y : ℝ
  --> i : Integrable (fun x => ↑n * Q2 p P q Q g a c (n - 1) k (x, y) + (2 * p * (P - a) + 2 * g * (c - a)) * Q2 p P q Q g a c n k (x, y) - 2 * (p + g) * Q2 p P q Q g a c (n + 1) k (x, y) + 2 * g * Q2 p P q Q g a c n (k + 1) (x, y)) volume
  --> j : Integrable (fun x => Q2 p P q Q g a c n k (x, y)) volume
  --> ⊢ ∫ (x : ℝ), ↑n * Q2 p P q Q g a c (n - 1) k (x, y) + (2 * p * (P - a) + 2 * g * (c - a)) * Q2 p P q Q g a c n k (x, y) - 2 * (p + g) * Q2 p P q Q g a c (n + 1) k (x, y) + 2 * g * Q2 p P q Q g a c n (k + 1) (x, y) = 0 y
  exact integral_eq_zero_of_hasDerivAt_of_integrable (fun x => (((pgd p P a n x).mul_const ((y-c)^k * gg q Q y)).fun_mul (ggd g y x)).congr_deriv (by simp only [Q2]; ring)) i j
lemma Q2i (P Q a c n k) {D} (hD : D = 1/(p*q+g*(p+q))) : ∫ z, Q2 p P q Q g a c n k z =
    π*√D*exp (-(p*q*g*D)*(P-Q)^2) * m2 n k (P-a-q*(g*D*(P-Q))) (p*(g*D*(P-Q))+(Q-c)) ((q+g)*D/2) ((p+g)*D/2) (g*D/2) := by
  have r := Q2r hp hq hg P Q a c
  --> r : ∀ (n k : ℕ), (((↑n * ∫ (z : ℝ × ℝ), Q2 p P q Q g a c (n - 1) k z) + (2 * p * (P - a) + 2 * g * (c - a)) * ∫ (z : ℝ × ℝ), Q2 p P q Q g a c n k z) - 2 * (p + g) * ∫ (z : ℝ × ℝ), Q2 p P q Q g a c (n + 1) k z) + 2 * g * ∫ (z : ℝ × ℝ), Q2 p P q Q g a c n (k + 1) z = 0
  have s := Q2r hq hp hg Q P c a
  --> s : ∀ (n k : ℕ), (((↑n * ∫ (z : ℝ × ℝ), Q2 q Q p P g c a (n - 1) k z) + (2 * q * (Q - c) + 2 * g * (a - c)) * ∫ (z : ℝ × ℝ), Q2 q Q p P g c a n k z) - 2 * (q + g) * ∫ (z : ℝ × ℝ), Q2 q Q p P g c a (n + 1) k z) + 2 * g * ∫ (z : ℝ × ℝ), Q2 q Q p P g c a n (k + 1) z = 0
  have w (n k) : ∫ z, Q2 q Q p P g c a k n z = ∫ z, Q2 p P q Q g a c n k z := (integral_prod_swap _).symm.trans (icg fun z => by simp only [Q2, Prod.swap, ggs g z.1]; /-> z : ℝ × ℝ  ⊢ (z.2 - c) ^ k * gg q Q z.2 * ((z.1 - a) ^ n * gg p P z.1) * gg g z.2 z.1 = (z.1 - a) ^ n * gg p P z.1 * ((z.2 - c) ^ k * gg q Q z.2) * gg g z.2 z.1 -/ ring)
  have z : ∫ z, Q2 p P q Q g a c 0 0 z = π*√D*exp (-(p*q*g*D)*(P-Q)^2) := by
    rw [← (fub (Q2b hp hq hg P Q a c 0 0).hi).e, ((pg2 (a := p*g/(p+g)) (b := q) (by positivity) P Q 0 0).cm √(π/(p+g))).eq fun y =>
      (((pg2 (a := p) (b := g) (by positivity) P y 0 0).cm (gg q Q y)).of (fun x => by simp only [Q2]; ring) (by rw [mom0, k0, ggs _ P, gg]; ring)).e,
      mom0, mul_one, k0, ← mul_assoc, ← sqrt_mul (by positivity), show π/(p+g)*(π/(p*g/(p+g)+q)) = π^2*D by rw [hD]; field_simp; ring, sqrt_mul (sq_nonneg _), sqrt_sq pi_pos.le]
    --> ⊢ π * √D * rexp (-(p * g / (p + g) * q / (p * g / (p + g) + q)) * (P - Q) ^ 2) = …
    congr 4; rw [hD]; field_simp; /-> ⊢ g * (p * q + g * (p + q)) = g * (p * g + (p + g) * q) -/ ring
  have d : D*(p*q+g*(p+q)) = 1 := by rw [hD]; /-> ⊢ 1 / (p * q + g * (p + q)) * (p * q + g * (p + q)) = 1 -/ field_simp
  obtain ⟨I,e⟩ : ∃ I : ℕ → ℕ → ℝ, ∀ n k, ∫ z, Q2 p P q Q g a c n k z = I n k := ⟨_, fun _ _ => rfl⟩
  rw [← z]; simp only [w] at s; simp only [e] at r s ⊢
  --> r : ∀ (n k : ℕ), ↑n * I (n - 1) k + (2 * p * (P - a) + 2 * g * (c - a)) * I n k - 2 * (p + g) * I (n + 1) k + 2 * g * I n (k + 1) = 0
  --> s : ∀ (n k : ℕ), ↑n * I k (n - 1) + (2 * q * (Q - c) + 2 * g * (a - c)) * I k n - 2 * (q + g) * I k (n + 1) + 2 * g * I (k + 1) n = 0
  --> ⊢ I n k = I 0 0 * …
  induction' n using Nat.strong_induction_on with n ih generalizing k
  --> ih : ∀ m < n, ∀ (k : ℕ), I m k = I 0 0 * m2 m k (P - a - q * (g * D * (P - Q))) (p * (g * D * (P - Q)) + (Q - c)) ((q + g) * D / 2) ((p + g) * D / 2) (g * D / 2)
  rw [m2]; rcases n with _|n
  --> ih : ∀ m < 0, ∀ (k : ℕ), I m k = I 0 0 * m2 m k (P - a - q * (g * D * (P - Q))) (p * (g * D * (P - Q)) + (Q - c)) ((q + g) * D / 2) ((p + g) * D / 2) (g * D / 2)
  --> ⊢ (long)
  · refine momr (I := I 0) (fun k => ?_) k
    --> ⊢ I 0 (k + 1) = (p * (g * D * (P - Q)) + (Q - c)) * I 0 k + ↑k * ((p + g) * D / 2) * I 0 (k - 1)
    have r := r 0 k; push_cast at r
    --> r : 0 * I 0 k + (2 * p * (P - a) + 2 * g * (c - a)) * I 0 k - 2 * (p + g) * I 1 k + 2 * g * I 0 (k + 1) = 0
    linear_combination (-D*g/2)*r - D*(p+g)/2*s k 0 - (I 0 (k+1)-(Q-c)*I 0 k)*d
  --> ih : ∀ m < n + 1, …  ⊢ (long)
  · have : I (n+1) k = (P-a-q*(g*D*(P-Q)))*I n k + n*((q+g)*D/2)*I (n-1) k + k*(g*D/2)*I n (k-1) := by
      linear_combination (-D*(q+g)/2)*r n k - D*g/2*s k n - (I (n+1) k-(P-a)*I n k)*d
    rw [this, ih n (by omega), ih n (by omega), ih (n-1) (by omega)]
    by_cases a : n = 0 <;> by_cases b : k = 0 <;> simp [a,b] <;> ring
end
def f1 (s i : ℕ) := mn (fa s i) (fc s i) (fn s i)
def J1 (g : ℝ) (a b c d : ℝ → ℝ) := ∫ z : ℝ × ℝ, a z.1 * b z.1 * (c z.2 * d z.2) * gg g z.2 z.1
lemma e1i {s i j k l g} (a : 0 < fa s i) (b : 0 < fa s j) (c : 0 < fa s k) (d : 0 < fa s l) (hg : 0 ≤ g) :
    e1 s i j k l g = J1 g (f1 s i) (f1 s j) (f1 s k) (f1 s l) := by
  have T {E : ℝ × ℝ → ℝ} {a b c f K d e u v w : ℝ} (h : ∀ n k : ℕ, HI (fun z => (z.1-a)^n*(z.2-c)^k*E z) (K*m2 n k d e u v w)) (j l n k : ℕ) :
      HI (fun z => (z.1-a)^n*(z.1-b)^j*(z.2-c)^k*(z.2-f)^l*E z) (K*h2 n j k l (a-b) (c-f) d e u v w) := by
    have z (x y : ℝ) : (if x = 0 then 0 else x*y) = x*y := by split_ifs with h <;> simp [h]
    induction j generalizing n with
    --> ih : ∀ (n : ℕ), HI (fun z => (z.1 - a) ^ n * (z.1 - b) ^ j * (z.2 - c) ^ k * (z.2 - f) ^ l * E z) (K * h2 n j k l (a - b) (c - f) d e u v w)
    --> ⊢ HI (fun z => (z.1 - a) ^ n * (z.1 - b) ^ (j + 1) * (z.2 - c) ^ k * (z.2 - f) ^ l * E z) (K * h2 n (j + 1) k l (a - b) (c - f) d e u v w)
    | succ j ih => exact ((ih (n+1)).add ((ih n).cm (a-b))).of (fun _ => by ring) (by rw [h2]; simp only [z]; simp; /-> ⊢ K * (h2 (n + 1) j k l (a - b) (c - f) d e u v w + (a - b) * h2 n j k l (a - b) (c - f) d e u v w) = K * h2 (n + 1) j k l (a - b) (c - f) d e u v w + (a - b) * (K * h2 n j k l (a - b) (c - f) d e u v w) -/ ring)
    | zero =>
      --> ⊢ HI (fun z => (z.1 - a) ^ n * (z.1 - b) ^ 0 * (z.2 - c) ^ k * (z.2 - f) ^ l * E z) (K * h2 n 0 k l (a - b) (c - f) d e u v w)
      rw [h2, if_pos rfl]
      --> ⊢ HI … (K * h1 n k l (c - f) d e u v w)
      induction l generalizing k with
      --> ih : ∀ (k : ℕ), HI (fun z => (z.1 - a) ^ n * (z.1 - b) ^ 0 * (z.2 - c) ^ k * (z.2 - f) ^ l * E z) (K * h1 n k l (c - f) d e u v w)
      --> ⊢ HI (fun z => … * (z.2 - f) ^ (l + 1) * E z) (K * h1 n k (l + 1) (c - f) d e u v w)
      | succ l ih => exact ((ih (k+1)).add ((ih k).cm (c-f))).of (fun _ => by ring) (by rw [h1]; simp only [z]; simp; /-> ⊢ K * (h1 n (k + 1) l (c - f) d e u v w + (c - f) * h1 n k l (c - f) d e u v w) = K * h1 n (k + 1) l (c - f) d e u v w + (c - f) * (K * h1 n k l (c - f) d e u v w) -/ ring)
      --> ⊢ HI (fun z => … * (z.2 - f) ^ 0 * E z) (K * h1 n k 0 (c - f) d e u v w)
      | zero => rw [h1]; /-> ⊢ HI … (K * if 0 = 0 then m2 n k d e u v w else h1 n (k + 1) (0 - 1) (c - f) d e u v w + if c - f = 0 then 0 else (c - f) * h1 n k (0 - 1) (c - f) d e u v w) -/ simpa using h n k
  refine ((T (E := fun z => gg (fa s i) (fc s i) z.1 * gg (fa s j) (fc s j) z.1 * (gg (fa s k) (fc s k) z.2 * gg (fa s l) (fc s l) z.2) * gg g z.2 z.1) (fun n m => ?_) _ _ _ _).eq fun z => by simp only [f1,mn]; ac_rfl).symm
  --> n m : ℕ  ⊢ (long)
  generalize fa s i = A, fa s j = B, fa s k = C, fa s l = D, fc s i = x, fc s j = y, fc s k = u, fc s l = v at *
  --> A B C D x y u v : ℝ;  a : 0 < A;  b : 0 < B;  c : 0 < C;  d : 0 < D  ⊢ (long)
  have p := add_pos a b; have q := add_pos c d
  --> p : 0 < A + B;  q : 0 < C + D  ⊢ (long)
  have e : (A*x+B*y)/(A+B) = x-B*(x-y)/(A+B) := by field_simp; /-> ⊢ A * x + B * y = x * (A + B) - B * (x - y) -/ ring
  have f : (C*u+D*v)/(C+D) = u-D*(u-v)/(C+D) := by field_simp; /-> ⊢ C * u + D * v = u * (C + D) - D * (u - v) -/ ring
  refine ((Q2b p q hg ((A*x+B*y)/(A+B)) ((C*u+D*v)/(C+D)) x u n m).hi.cm (exp (-(A*B/(A+B))*(x-y)^2) * exp (-(C*D/(C+D))*(u-v)^2))).of (fun z => by simp only [ggm p, ggm q, Q2]; ac_rfl) ?_
  rw [Q2i p q hg _ _ _ _ _ _ rfl, e, f, ← mul_assoc _ _ (m2 _ _ _ _ _ _ _)]; congr 1
  · rw [mul_left_comm (exp _ * exp _), ← exp_add, ← exp_add]; congr 2; ring
  · congr 1 <;> ring
lemma tris (i j) : tri i j = tri j i := by simp [tri, max_comm, min_comm]
lemma J3 {g} (hg : 0 ≤ g) {a b c d : Fin 3 → ℝ → ℝ} (A : ∀ k, BI (a k)) (B : ∀ k, BI (b k)) (C : ∀ k, BI (c k)) (D : ∀ k, BI (d k)) :
    HI (fun z : Space × Space => exp (-g*‖z.1-z.2‖^2) * ∏ k, a k (z.1 k) * b k (z.1 k) * (c k (z.2 k) * d k (z.2 k))) (∏ k, J1 g (a k) (b k) (c k) (d k)) := by
  let f (k) (z : ℝ × ℝ) := a k z.1 * b k z.1 * (c k z.2 * d k z.2) * gg g z.2 z.1
  have m : MeasurePreserving fun (z : Space × Space) (k : Fin 3) => (z.1 k, z.2 k) :=
    (volume_measurePreserving_arrowProdEquivProdArrow ℝ ℝ (Fin 3)).symm.comp ((PiLp.volume_preserving_ofLp (Fin 3)).prod (PiLp.volume_preserving_ofLp (Fin 3)))
  refine ((HI.mk (BI.pi (f := f) fun k => (((A k).mul (B k)).ten ((C k).mul (D k))).mb (bmexp hg (by fun_prop))).i (integral_fintype_prod_volume_eq_prod f)).mp m).of (fun z => ?_) rfl
  --> z : Space × Space  ⊢ … = ∏ i, f i ((fun k => (z.1.ofLp k, z.2.ofLp k)) i)
  rw [← G3, G3e]; simp only [f, Fin.prod_univ_three]; ring
lemma Jodd (g a b c d) {i j k l} (h : (i+j+k+l)%2 = 1) : J1 g (mn a 0 i) (mn b 0 j) (mn c 0 k) (mn d 0 l) = 0 := by
  have e (a n x) : mn a 0 n (-x) = (-1)^n * mn a 0 n x := by simp [mn, gg]; /-> ⊢ (-x) ^ n * rexp (-(a * x ^ 2)) = (-1) ^ n * (x ^ n * rexp (-(a * x ^ 2))) -/ ring
  rw [← self_eq_neg, J1]; nth_rw 1 [Measure.volume_eq_prod, ← integral_neg_eq_self]; rw [← integral_neg]
  --> ⊢ ∫ (x : ℝ × ℝ), mn a 0 i (-x).1 * mn b 0 j (-x).1 * (mn c 0 k (-x).2 * mn d 0 l (-x).2) * gg g (-x).2 (-x).1 ∂volume.prod volume = ∫ (a_1 : ℝ × ℝ), -(mn a 0 i a_1.1 * mn b 0 j a_1.1 * (mn c 0 k a_1.2 * mn d 0 l a_1.2) * gg g a_1.2 a_1.1)
  refine icg fun z => ?_
  --> z : ℝ × ℝ
  --> ⊢ mn a 0 i (-z).1 * mn b 0 j (-z).1 * (mn c 0 k (-z).2 * mn d 0 l (-z).2) * gg g (-z).2 (-z).1 = -(mn a 0 i z.1 * mn b 0 j z.1 * (mn c 0 k z.2 * mn d 0 l z.2) * gg g z.2 z.1)
  have : gg g (-z.2) (-z.1) = gg g z.2 z.1 := by unfold gg; /-> ⊢ rexp (-g * (-z.1 - -z.2) ^ 2) = rexp (-g * (z.1 - z.2) ^ 2) -/ ring_nf
  simp only [Prod.fst_neg, Prod.snd_neg, e, this]
  --> ⊢ (-1) ^ i * mn a 0 i z.1 * ((-1) ^ j * mn b 0 j z.1) * ((-1) ^ k * mn c 0 k z.2 * ((-1) ^ l * mn d 0 l z.2)) * gg g z.2 z.1 = …
  rw [← neg_one_mul (_ * gg _ _ _)]; conv_rhs => rw [← (Nat.odd_iff.2 h).neg_one_pow]
  --> ⊢ … = (-1) ^ (i + j + k + l) * …
  ring
def GS (l : ℕ) (r : ℝ) := ∑ t ∈ range (gn l), gw l t * exp (-ga l t * r^2)
variable (H : Facts)
include H
lemma GLb {l} (h : l < 13) : BM (GS l) := .sum fun t m => (BM.const _).mul (bmexp (gap H h m) measurable_id)
lemma trid {i j} (a : i < 4000) (b : j < 4000) : (pa (tri i j) = i ∧ pb (tri i j) = j) ∨ (pa (tri i j) = j ∧ pb (tri i j) = i) := by
  rcases le_total j i with h|h
  --> h : j ≤ i
  · exact .inl ((fct H 0) i a j (by omega))
  --> h : i ≤ j
  · rw [tris]; /-> ⊢ pa (tri j i) = i ∧ pb (tri j i) = j ∨ pa (tri j i) = j ∧ pb (tri j i) = i -/ exact .inr ((fct H 0) j b i (by omega))
lemma e2i {s i j k l t} (a : i < 85 ∧ 0 < fa s i) (b : j < 85 ∧ 0 < fa s j) (c : k < 85 ∧ 0 < fa s k) (d : l < 85 ∧ 0 < fa s l) (hg : 0 ≤ ga (lst (s/2)) t) :
    e2 s (tri (tri i j) (tri k l)) t = J1 (ga (lst (s/2)) t) (f1 s i) (f1 s j) (f1 s k) (f1 s l) := by
  have L {i j} (a : i < 85) (b : j < 85) : tri i j < 4000 := by
    have : max i j * (max i j+1) ≤ 85*85 := Nat.mul_le_mul (by omega) (by omega)
    unfold tri; /-> ⊢ max i j * (max i j + 1) / 2 + min i j < 4000 -/ omega
  rcases trid H (L a.1 b.1) (L c.1 d.1) with x|x <;> rcases trid H (i := i) (j := j) (by omega) (by omega) with y|y <;>
    rcases trid H (i := k) (j := l) (by omega) (by omega) with z|z <;> simp only [e2,x,y,z] <;> rw [e1i (by tauto) (by tauto) (by tauto) (by tauto) hg] <;>
    first | exact icg fun _ => by ring1 | exact (integral_prod_swap _).symm.trans (icg fun z => by simp only [Prod.swap, ggs _ z.1]; ring1)
lemma erii {b p q r s} (hb : b < 2) (hp : p < if b = 0 then nP else nH) (hq : q < if b = 0 then nP else nH) (hr : r < if b = 0 then nP else nH) (hs : s < if b = 0 then nP else nH) :
    HI (fun z => rad (GS (lst b)) z * (t2 (ph (bsel b p)) (ph (bsel b q)) z * t2 (ph (bsel b r)) (ph (bsel b s)) z)) (eri b (bsel b p) (bsel b q) (bsel b r) (bsel b s)) := by
  let f (p d : ℕ) := mn (sa (shl (bsel b p))) (if d = 2 then sc (shl (bsel b p)) else 0) (pw (bsel b p) d)
  have P {p} (h : p < if b = 0 then nP else nH) : 0 < sa (shl (bsel b p)) := (fct H 5).1 _ (by have := (fct H 5).2; unfold bsel; /-> hp : p✝ < if b = 0 then nP else nH;  h : p < if b = 0 then nP else nH;  this : nP ≤ nB  ⊢ (if b = 0 then p else nB + p) < nB + nH -/ split_ifs at h ⊢ <;> omega)
  have G {t} (m : t ∈ range (gn (lst b))) := gap H (by unfold lst; split_ifs <;> omega) m
  --> G : ∀ {t : ℕ}, t ∈ range (gn (lst b)) → 0 ≤ ga (lst b) t
  refine (HI.sum _ fun t m => (J3 (G m) (a := fun k => f p k) (b := fun k => f r k) (c := fun k => f q k) (d := fun k => f s k)
    (fun _ => mnb (P hp) _ _) (fun _ => mnb (P hr) _ _) (fun _ => mnb (P hq) _ _) (fun _ => mnb (P hs) _ _)).cm (gw (lst b) t)).of (fun z => ?_) ?_
  --> z : Space × Space
  --> ⊢ … = ∑ i ∈ range (gn (lst b)), gw (lst b) i * (rexp (-ga (lst b) i * ‖z.1 - z.2‖ ^ 2) * ∏ k, f p (↑k) (z.1.ofLp k) * f r (↑k) (z.1.ofLp k) * (f q (↑k) (z.2.ofLp k) * f s (↑k) (z.2.ofLp k)))
  · rw [rad, GS, sum_mul]; scg; simp only [Fin.prod_univ_three]; simp [f,t2,ph,cg,s3]; /-> x✝ : x✝¹ ∈ range (gn (lst b))  ⊢ (long) -/ ring
  --> ⊢ eri b (bsel b p) (bsel b q) (bsel b r) (bsel b s) = ∑ i ∈ range (gn (lst b)), gw (lst b) i * ∏ k, J1 (ga (lst b) i) (f p ↑k) (f r ↑k) (f q ↑k) (f s ↑k)
  simp only [eri, Fin.prod_univ_three]
  by_cases c : cl (bsel b p) (bsel b q) = cl (bsel b r) (bsel b s)
  --> c : cl (bsel b p) (bsel b q) = cl (bsel b r) (bsel b s)  ⊢ (long)
  · rw [if_pos c]; refine sum_congr rfl fun t m => congrArg _ ?_
    --> t : ℕ;  m : t ∈ range (gn (lst b))  ⊢ (long)
    have E (d) (h : d < 3) : J1 (ga (lst b) t) (f p d) (f r d) (f q d) (f s d) = e2 (2*b+d/2) (qi (bsel b p) (bsel b q) (bsel b r) (bsel b s) d) t := by
      have F {p} (k) := (fct H 14) b hb p k d h
      --> F : ∀ {p : ℕ}, (p < if b = 0 then nP else nH) → fid (bsel b p) d < 85 ∧ fa (2 * b + d / 2) (fid (bsel b p) d) = sa (shl (bsel b p)) ∧ (fc (2 * b + d / 2) (fid (bsel b p) d) = if d = 2 then sc (shl (bsel b p)) else 0) ∧ fn (2 * b + d / 2) (fid (bsel b p) d) = pw (bsel b p) d
      have A {p} (k : p < if b = 0 then nP else nH) := And.intro (F k).1 ((P k).trans_eq (F k).2.1.symm)
      --> A : ∀ {p : ℕ}, (p < if b = 0 then nP else nH) → fid (bsel b p) d < 85 ∧ 0 < fa (2 * b + d / 2) (fid (bsel b p) d)
      have e : (2*b+d/2)/2 = b := by omega
      rw [qi, e2i H (A hp) (A hr) (A hq) (A hs) (by rw [e]; /-> ⊢ 0 ≤ ga (lst b) t -/ exact G m)]
      --> ⊢ … = J1 (ga (lst ((2 * b + d / 2) / 2)) t) (f1 (2 * b + d / 2) (fid (bsel b p) d)) (f1 (2 * b + d / 2) (fid (bsel b r) d)) (f1 (2 * b + d / 2) (fid (bsel b q) d)) (f1 (2 * b + d / 2) (fid (bsel b s) d))
      simp only [e, f1, F hp, F hq, F hr, F hs, f]
    simp only [E _ (Fin.isLt _)]; interval_cases b <;> rfl
  --> c : ¬cl (bsel b p) (bsel b q) = cl (bsel b r) (bsel b s)  ⊢ (long)
  · rw [if_neg c, sum_eq_zero]; intro t _
    --> t : ℕ;  a✝ : t ∈ range (gn (lst b))
    --> ⊢ gw (lst b) t * (J1 (ga (lst b) t) (f p ↑0) (f r ↑0) (f q ↑0) (f s ↑0) * J1 (ga (lst b) t) (f p ↑1) (f r ↑1) (f q ↑1) (f s ↑1) * J1 (ga (lst b) t) (f p ↑2) (f r ↑2) (f q ↑2) (f s ↑2)) = 0
    have : (pw (bsel b p) 0+pw (bsel b r) 0+pw (bsel b q) 0+pw (bsel b s) 0)%2 = 1 ∨ (pw (bsel b p) 1+pw (bsel b r) 1+pw (bsel b q) 1+pw (bsel b s) 1)%2 = 1 := by unfold cl at c; /-> c : ¬(pw (bsel b p) 0 + pw (bsel b q) 0) % 2 + 2 * ((pw (bsel b p) 1 + pw (bsel b q) 1) % 2) = (pw (bsel b r) 0 + pw (bsel b s) 0) % 2 + 2 * ((pw (bsel b r) 1 + pw (bsel b s) 1) % 2) -/ omega
    rcases this with h|h <;> simp [f, Jodd _ _ _ _ _ h]
omit H in
lemma cell (f : ℕ → ℝ) (n) (x) : ∃ e < n+1, (0 < e → f (e-1) ≤ x) ∧ (e < n → x ≤ f e) := by
  induction n with
  --> ⊢ ∃ e < 0 + 1, (0 < e → f (e - 1) ≤ x) ∧ (e < 0 → x ≤ f e)
  | zero => exact ⟨0, by simp⟩
  | succ n ih =>
    --> ih : ∃ e < n + 1, (0 < e → f (e - 1) ≤ x) ∧ (e < n → x ≤ f e)
    --> ⊢ ∃ e < n + 1 + 1, (0 < e → f (e - 1) ≤ x) ∧ (e < n + 1 → x ≤ f e)
    obtain ⟨e,h⟩ := ih
    --> e : ℕ;  h : e < n + 1 ∧ (0 < e → f (e - 1) ≤ x) ∧ (e < n → x ≤ f e)
    by_cases k : f n ≤ x
    --> k : f n ≤ x
    · exact ⟨n+1, by simpa⟩
    --> k : ¬f n ≤ x
    · exact ⟨e, by grind⟩
lemma rcell {r} (h : 0 ≤ r) : ∃ i < nR+1, rp i ≤ r ∧ (0 < r → iv i ≤ 1/r) ∧ ∀ l < 13, ∀ s, LO l i s ≤ s * GS l r := by
  obtain ⟨i,m,a,b⟩ := cell (fun i => rp (i+1)) nR r
  --> i : ℕ;  m : i < nR + 1;  a : 0 < i → rp (i - 1 + 1) ≤ r;  b : i < nR → r ≤ rp (i + 1)
  have a : rp i ≤ r := by
    cases i; simpa [rp]; /-> m : n✝ + 1 < nR + 1;  a : 0 < n✝ + 1 → rp (n✝ + 1 - 1 + 1) ≤ r;  b : n✝ + 1 < nR → r ≤ rp (n✝ + 1 + 1)  ⊢ rp (n✝ + 1) ≤ r -/ exact a (by omega)
  have p : 0 ≤ rp i := by simp only [rp]; split_ifs; rfl; /-> h✝ : ¬i = 0  ⊢ 0 ≤ rexp (4 * (↑(2 * i) / ↑nR - 1) - 0.6 + (par 20 * (↑(2 * i) / ↑nR - 1) + par 21) * (↑(2 * i) / ↑nR - 1) ^ 14) -/ exact (exp_pos _).le
  refine ⟨i,m,a,fun k => ?_, fun l k s => ?_⟩
  --> k : 0 < r  ⊢ iv i ≤ 1 / r
  · unfold iv; split_ifs with e; exact one_div_le_one_div_of_le k (b e); /-> e : ¬i < nR  ⊢ 0 ≤ 1 / r -/ positivity
  --> l : ℕ;  k : l < 13;  s : ℝ
  rw [GS, mul_sum]; refine sum_le_sum fun t m => ?_
  --> t : ℕ;  m : t ∈ range (gn l)
  --> ⊢ (s * gw l t * if s * gw l t < 0 then rexp (-ga l t * rp i ^ 2) else if i < nR ∨ ga l t = 0 then rexp (-ga l t * rp (i + 1) ^ 2) else 0) ≤ s * (gw l t * rexp (-ga l t * r ^ 2))
  have := gap H k m
  --> this : 0 ≤ ga l t
  rw [← mul_assoc]; simp only [neg_mul]; split_ifs with u v
  --> u : s * gw l t < 0
  --> ⊢ s * gw l t * rexp (-(ga l t * rp i ^ 2)) ≤ s * gw l t * rexp (-(ga l t * r ^ 2))
  · refine mul_le_mul_of_nonpos_left ?_ u.le; /-> ⊢ rexp (-(ga l t * r ^ 2)) ≤ rexp (-(ga l t * rp i ^ 2)) -/ gcongr
  --> u : ¬s * gw l t < 0;  v : i < nR ∨ ga l t = 0
  --> ⊢ s * gw l t * rexp (-(ga l t * rp (i + 1) ^ 2)) ≤ s * gw l t * rexp (-(ga l t * r ^ 2))
  · refine mul_le_mul_of_nonneg_left ?_ (not_lt.1 u); rcases v with v|v
    --> v : i < nR  ⊢ rexp (-(ga l t * rp (i + 1) ^ 2)) ≤ rexp (-(ga l t * r ^ 2))
    · have := b v; /-> this : r ≤ rp (i + 1) -/ gcongr
    --> v : ga l t = 0  ⊢ rexp (-(ga l t * rp (i + 1) ^ 2)) ≤ rexp (-(ga l t * r ^ 2))
    · simp [v]
  --> u : ¬s * gw l t < 0;  v : ¬(i < nR ∨ ga l t = 0)
  --> ⊢ s * gw l t * 0 ≤ s * gw l t * rexp (-(ga l t * r ^ 2))
  · exact mul_le_mul_of_nonneg_left (exp_pos _).le (not_lt.1 u)
lemma upl {l} (h : l < 4) : Up' (fun r => GS l r + gc l) (gd l) := by
  refine ⟨(GLb H (by omega)).add (.const _), ((fct H 2) l h 0 (by omega)).1, fun r k => ?_⟩
  --> r : ℝ;  k : r > 0  ⊢ 1 / r ≤ (fun r => GS l r + gc l) r + gd l / r ^ 2
  obtain ⟨i,m,a,b,c⟩ := rcell H k.le
  --> i : ℕ;  m : i < nR + 1;  a : rp i ≤ r;  b : 0 < r → iv i ≤ 1 / r
  --> c : ∀ l < 13, ∀ (s : ℝ), LO l i s ≤ s * GS l r
  obtain ⟨d,e⟩ := (fct H 2) l h i m
  --> d : 0 ≤ gd l;  e : 0 ≤ rup l i
  obtain ⟨e,f⟩ := le_min_iff.1 e
  --> e : 0 ≤ LO l i 1 + gc l;  f : 0 ≤ rp i * (LO l i 1 + gc l) + gd l * iv i - 1
  have c := c l (by omega) 1
  --> c : LO l i 1 ≤ 1 * GS l r
  have : 1 ≤ r*(GS l r+gc l) + gd l*(1/r) := by nlinarith [mul_le_mul_of_nonneg_left (b k) d]
  dsimp only; field_simp at this ⊢; /-> this : r ≤ r ^ 2 * (GS l r + gc l) + gd l  ⊢ r ≤ r ^ 2 * (GS l r + gc l) + gd l -/ linarith
lemma lo7 : Lo' fun r => GS 10 r - gc 10 := by
  refine ⟨(GLb H (by omega)).sub (.const _), fun r k => ?_⟩
  --> r : ℝ;  k : r > 0  ⊢ (fun r => GS 10 r - gc 10) r ≤ 1 / r
  obtain ⟨i,m,a,b,c⟩ := rcell H k.le
  --> i : ℕ;  m : i < nR + 1;  a : rp i ≤ r;  b : 0 < r → iv i ≤ 1 / r
  --> c : ∀ l < 13, ∀ (s : ℝ), LO l i s ≤ s * GS l r
  dsimp only; /-> ⊢ GS 10 r - gc 10 ≤ 1 / r -/ linarith [((fct H 3) i m).1, c 10 (by omega) (-1), b k]
lemma Rpos (r) : 0.000001 ≤ GS 11 r := by
  obtain ⟨i,m,a,b,c⟩ := rcell H (abs_nonneg r)
  --> i : ℕ;  m : i < nR + 1;  a : rp i ≤ |r|;  b : 0 < |r| → iv i ≤ 1 / |r|
  --> c : ∀ l < 13, ∀ (s : ℝ), LO l i s ≤ s * GS l |r|
  simpa [GS] using ((fct H 3) i m).2.1.trans (c 11 (by omega) 1)
lemma Rp (r) : 0 < GS 11 r := lt_of_lt_of_le (by norm_num) (Rpos H r)
lemma Rib : BM fun r => (GS 11 r)⁻¹ := ⟨(GLb H (by omega)).m.inv, _, fun r => by
  --> ⊢ |(GS 11 r)⁻¹| ≤ ?m.25
  rw [abs_of_pos (inv_pos.2 (Rp H r))]; /-> ⊢ (GS 11 r)⁻¹ ≤ ?m.25 -/ exact inv_anti₀ (by norm_num) (Rpos H r)⟩
lemma lo9 : Lo' fun r => (GS 11 r)⁻¹ + GS 12 r - gc 12 := by
  refine ⟨((Rib H).add (GLb H (by omega))).sub (.const _), fun r k => ?_⟩
  --> r : ℝ;  k : r > 0  ⊢ (fun r => (GS 11 r)⁻¹ + GS 12 r - gc 12) r ≤ 1 / r
  obtain ⟨i,m,a,b,c⟩ := rcell H k.le
  --> i : ℕ;  m : i < nR + 1;  a : rp i ≤ r;  b : 0 < r → iv i ≤ 1 / r
  --> c : ∀ l < 13, ∀ (s : ℝ), LO l i s ≤ s * GS l r
  obtain ⟨_,d,e⟩ := (fct H 3) i m
  --> left✝ : 0 ≤ iv i + LO 10 i (-1) + gc 10;  d : 1e-6 ≤ LO 11 i 1
  --> e : 1 ≤ LO 11 i 1 * (iv i + LO 12 i (-1) + gc 12)
  have p : 0 < LO 11 i 1 := by linarith
  have := inv_anti₀ p (c 11 (by omega) 1); rw [one_mul] at this
  --> this : (GS 11 r)⁻¹ ≤ (LO 11 i 1)⁻¹
  dsimp only; /-> ⊢ (GS 11 r)⁻¹ + GS 12 r - gc 12 ≤ 1 / r -/ linarith [(inv_le_iff_one_le_mul₀' p).2 e, c 12 (by omega) (-1), b k]
end Numerics
end
noncomputable section
open MeasureTheory Finset Real
namespace Numerics
def kz (k : ℕ) : Space := !₂[kc k 0, kc k 1, kc k 2]
def gK (k : ℕ) := G3 (ka k) (kz k)
def qf (t : ℝ) (W : Space → ℝ) (u : Space → ℝ) := t * KE u u + ∫ x, W x * u x^2
lemma tang {u y z W} (g : Gd u) (l : Lap y z) (w : BM W) (t) {h} (e : ∀ x, h x = t * z x + W x * y x) :
    Gd (cb 1 u (-1) y) ∧ qf t W (cb 1 u (-1) y) = qf t W u - 2 * ip u h + ip y h := by
  have D (k) : DD k (cb 1 u (-1) y) = cb 1 (DD k u) (-1) (DD k y) := by
    ext x; rw [DD]; erw [(((g.d x).hasFDerivAt.const_mul 1).add ((l.g.d x).hasFDerivAt.const_mul (-1))).fderiv]; /-> x : Space  ⊢ (1 • fderiv ℝ u x + -1 • fderiv ℝ y x) (ee k) = cb 1 (DD k u) (-1) (DD k y) x -/ simp [cb,DD]
  refine ⟨⟨(g.d.const_mul _).add (l.g.d.const_mul _), cbb g.b l.g.b _ _, fun k => D k ▸ cbb (g.k k) (l.g.k k) _ _⟩, ?_⟩
  --> ⊢ qf t W (cb 1 u (-1) y) = qf t W u - 2 * ip u h + ip y h
  have b := l.g.b
  --> b : BI y
  have bh := ((l.b.cm t).add (w.mi b)).of e
  --> bh : BI h
  have K : KE (cb 1 u (-1) y) (cb 1 u (-1) y) = KE u u - 2*KE u y + KE y y := by
    simp only [KE, D, cbl (g.k _) (l.g.k _) (cbb (g.k _) (l.g.k _) _ _), cbr (g.k _) (l.g.k _) (g.k _), cbr (g.k _) (l.g.k _) (l.g.k _), ipc (DD _ y) (DD _ u)]; /-> ⊢ ∑ x, (1 * (1 * ip (DD x u) (DD x u) + -1 * ip (DD x u) (DD x y)) + -1 * (1 * ip (DD x u) (DD x y) + -1 * ip (DD x y) (DD x y))) = ∑ k, ip (DD k u) (DD k u) - 2 * ∑ k, ip (DD k u) (DD k y) + ∑ k, ip (DD k y) (DD k y) -/ sring
  rw [qf, (((((w.mi g.b.sq).hi.sub ((g.b.h bh).cm 2)).add (b.h bh)).add ((g.b.h l.b).cm (2*t))).sub ((b.h l.b).cm t)).eq fun x => by simp only [cb,e]; /-> x : Space  ⊢ W x * (1 * u x + -1 * y x) ^ 2 = W x * u x ^ 2 - 2 * (u x * (t * z x + W x * y x)) + y x * (t * z x + W x * y x) + 2 * t * (u x * z x) - t * (y x * z x) -/ ring,
    K, l.e u g, l.e y l.g, qf]; /-> ⊢ t * (KE u u - 2 * ip u z + ip y z) + ((∫ (x : Space), W x * u x ^ 2) - 2 * ip u h + ip y h + 2 * t * ip u z - t * ip y z) = (t * KE u u + ∫ (x : Space), W x * u x ^ 2) - 2 * ip u h + ip y h -/ ring
lemma Lap.cb {a b c d} (p : Lap a b) (q : Lap c d) (x y) : Lap (cb x a y c) (cb x b y d) := by
  convert Lap.lc (s := univ) (y := ![a,c]) (z := ![b,d]) (fun i _ => by fin_cases i <;> assumption) ![x,y] using 1 <;> ext <;> simp [Numerics.cb, _root_.lc]
def FF (f a : ℕ) := lc (range nB ×ˢ range 3) (fun z => co a f z.1 z.2) EE
def FC (a : ℕ) := FF 0 (nP+nO+a)
lemma FFe (f a x) : FF f a x = ∑ i ∈ range nB, (co a f i 0 * ph i x + co a f i 1 * pL i x + co a f i 2 * (UU x * ph i x)) := by
  rw [FF, lc, sum_product]; /-> ⊢ ∑ x_1 ∈ range nB, ∑ y ∈ range 3, co a f (x_1, y).1 (x_1, y).2 * EE (x_1, y) x = … -/ simp [sum_range_succ, EE, WW, pX]
lemma sqsum {ι} (s t : Finset ι) (x : ι → ℝ) (A : ι → ι → ℝ) (l : ι → ℝ) : ∑ i ∈ s, ∑ j ∈ s, x i * (∑ a ∈ t, l a * A i a * A j a) * x j = ∑ a ∈ t, l a * (∑ i ∈ s, x i * A i a)^2 := by
  simp only [sq, sum_mul_sum]; simp only [mul_sum, sum_mul]; rw [sum_comm (s := t)]; refine sum_congr rfl fun _ _ => ?_; rw [sum_comm]; /-> x✝¹ : ι;  x✝ : x✝¹ ∈ s  ⊢ ∑ y ∈ t, ∑ x_1 ∈ s, x x✝¹ * (l y * A x✝¹ y * A x_1 y) * x x_1 = ∑ x_1 ∈ t, ∑ i ∈ s, l x_1 * (x x✝¹ * A x✝¹ x_1 * (x i * A i x_1)) -/ sring
lemma diagsum (s : Finset ℕ) (x d : ℕ → ℝ) : ∑ i ∈ s, ∑ j ∈ s, x i * (if i = j then d i else 0) * x j = ∑ i ∈ s, d i * x i^2 :=
  sum_congr rfl fun i h => by simp [h]; ring
def sK (k j : ℕ) := cg (ta k j) (kc k 0) (kc k 1) (kc k 2) 0 0 0
def sL (k j : ℕ) := cL (ta k j) (kc k 0) (kc k 1) (kc k 2) 0 0 0
def TK (k : ℕ) (p q : ℕ → ℝ) := lc (range (nt k)) (fun _ => 1) fun j => cb (p j) (sK k j) (q j) (sL k j)
variable (H : Facts)
include H
lemma cover {c} (hc : c < 2) (x) : ∑ k ∈ range nK, kw c k * gK k x ≤ par c := by
  have A (d) (hd : d < 3) (x : ℝ) : ∃ e < nf d+1, ∀ k < nK, 0 ≤ mix c d e k ∧ if kw c k < 0 then mix c d e k ≤ gg (ka k) (kc k d) x else gg (ka k) (kc k d) x ≤ mix c d e k := by
    obtain ⟨e,m,a,b⟩ := cell (fp d) (nf d) x
    --> e : ℕ;  m : e < nf d + 1;  a : 0 < e → fp d (e - 1) ≤ x;  b : e < nf d → x ≤ fp d e
    refine ⟨e,m,fun k hk => ?_⟩
    --> k : ℕ;  hk : k < nK
    have F := (fct H 8) c hc d hd e m k hk
    --> F : if kw c k < 0 then 0 ≤ mix c d e k ∧ (mix c d e k = 0 ∨ mix c d e k ≤ glo d e k) else ghi d e k ≤ mix c d e k
    have p := ((fct H 6).2 k hk).1
    --> p : 0 < ka k
    have g : 0 < gg (ka k) (kc k d) x := exp_pos _
    split_ifs at F ⊢
    --> h✝ : kw c k < 0;  F : 0 ≤ mix c d e k ∧ (mix c d e k = 0 ∨ mix c d e k ≤ glo d e k)
    --> ⊢ 0 ≤ mix c d e k ∧ mix c d e k ≤ gg (ka k) (kc k d) x
    · refine ⟨F.1, F.2.elim (fun h => h ▸ g.le) fun h => h.trans ?_⟩
      --> h : mix c d e k ≤ glo d e k  ⊢ glo d e k ≤ gg (ka k) (kc k d) x
      unfold glo; split_ifs with z; swap; /-> z : ¬(0 < e ∧ e < nf d)  ⊢ 0 ≤ gg (ka k) (kc k d) x -/ exact g.le
      --> z : 0 < e ∧ e < nf d
      --> ⊢ rexp (-ka k * max (kc k d - fp d (e - 1)) (fp d e - kc k d) ^ 2) ≤ gg (ka k) (kc k d) x
      rw [gg, ← sq_abs (x-_), neg_mul, neg_mul]; gcongr
      --> ⊢ |x - kc k d| ≤ max (kc k d - fp d (e - 1)) (fp d e - kc k d)
      have := a z.1; have := b z.2; rw [abs_le']; /-> this✝ : fp d (e - 1) ≤ x;  this : x ≤ fp d e  ⊢ x - kc k d ≤ … ∧ -(x - kc k d) ≤ max (kc k d - fp d (e - 1)) (fp d e - kc k d) -/ exact ⟨le_max_of_le_right (by linarith), le_max_of_le_left (by linarith)⟩
    --> h✝ : ¬kw c k < 0;  F : ghi d e k ≤ mix c d e k
    --> ⊢ 0 ≤ mix c d e k ∧ gg (ka k) (kc k d) x ≤ mix c d e k
    · refine ⟨(exp_pos _).le.trans F, le_trans ?_ F⟩
      --> ⊢ gg (ka k) (kc k d) x ≤ ghi d e k
      rw [gg, ghi, ← sq_abs (x-_), neg_mul, neg_mul]; gcongr
      --> ⊢ max 0 (max (if 0 < e then fp d (e - 1) - kc k d else 0) (if e < nf d then kc k d - fp d e else 0)) ≤ |x - kc k d|
      refine max_le (abs_nonneg _) (max_le ?_ ?_) <;> split_ifs with z
      --> z : 0 < e  ⊢ fp d (e - 1) - kc k d ≤ |x - kc k d|
      exacts [by linarith [a z, le_abs_self (x-kc k d)], abs_nonneg _, by linarith [b z, neg_le_abs (x-kc k d)], abs_nonneg _]
  have M {d e} (hd : d < 3) (m : e < nf d+1) (w : ℕ → ℝ) (h : ∀ i < nv d, ∑ k ∈ range nK, w k * en c d i k ≤ par c) : ∑ k ∈ range nK, w k * mix c d e k ≤ par c := by
    obtain ⟨a,b,l⟩ := (fct H 7) d hd e m
    --> a : 0 ≤ fl d e;  b : fl d e ≤ 1;  l : fi d e + 1 < nv d
    refine le_trans (le_of_eq ?_) ((add_le_add (mul_le_mul_of_nonneg_left (h (fi d e) (by omega)) (sub_nonneg.2 b)) (mul_le_mul_of_nonneg_left (h _ l) a)).trans_eq (by ring))
    --> ⊢ ∑ k ∈ range nK, w k * mix c d e k = (1 - fl d e) * ∑ k ∈ range nK, w k * en c d (fi d e) k + fl d e * ∑ k ∈ range nK, w k * en c d (fi d e + 1) k
    simp only [mix]; /-> ⊢ ∑ k ∈ range nK, w k * ((1 - fl d e) * en c d (fi d e) k + fl d e * en c d (fi d e + 1) k) = … -/ sring
  obtain ⟨e0,m0,a0⟩ := A 0 (by omega) (x 0)
  --> e0 : ℕ;  m0 : e0 < nf 0 + 1
  --> a0 : ∀ k < nK, 0 ≤ mix c 0 e0 k ∧ if kw c k < 0 then mix c 0 e0 k ≤ gg (ka k) (kc k 0) (x.ofLp 0) else gg (ka k) (kc k 0) (x.ofLp 0) ≤ mix c 0 e0 k
  obtain ⟨e1,m1,a1⟩ := A 1 (by omega) (x 1)
  --> e1 : ℕ;  m1 : e1 < nf 1 + 1
  --> a1 : ∀ k < nK, 0 ≤ mix c 1 e1 k ∧ if kw c k < 0 then mix c 1 e1 k ≤ gg (ka k) (kc k 1) (x.ofLp 1) else gg (ka k) (kc k 1) (x.ofLp 1) ≤ mix c 1 e1 k
  obtain ⟨e2,m2,a2⟩ := A 2 (by omega) (x 2)
  --> e2 : ℕ;  m2 : e2 < nf 2 + 1
  --> a2 : ∀ k < nK, 0 ≤ mix c 2 e2 k ∧ if kw c k < 0 then mix c 2 e2 k ≤ gg (ka k) (kc k 2) (x.ofLp 2) else gg (ka k) (kc k 2) (x.ofLp 2) ≤ mix c 2 e2 k
  refine le_trans (sum_le_sum fun k m => ?_) (M (by omega) m2 (fun k => kw c k * (mix c 0 e0 k * mix c 1 e1 k)) fun l hl =>
    le_trans (le_of_eq (by sring)) (M (by omega) m1 (fun k => kw c k * mix c 0 e0 k * en c 2 l k) fun j hj =>
    le_trans (le_of_eq (by sring)) (M (by omega) m0 (fun k => kw c k * en c 1 j k * en c 2 l k) fun i hi => ?_)))
  --> k : ℕ;  m : k ∈ range nK  ⊢ kw c k * gK k x ≤ kw c k * (mix c 0 e0 k * mix c 1 e1 k) * mix c 2 e2 k
  · rw [mem_range] at m
    --> m : k < nK
    obtain ⟨_,a0⟩ := a0 k m; obtain ⟨_,a1⟩ := a1 k m; obtain ⟨_,a2⟩ := a2 k m
    --> left✝² : 0 ≤ mix c 0 e0 k
    --> a0 : if kw c k < 0 then mix c 0 e0 k ≤ gg (ka k) (kc k 0) (x.ofLp 0) else gg (ka k) (kc k 0) (x.ofLp 0) ≤ mix c 0 e0 k
    --> left✝¹ : 0 ≤ mix c 1 e1 k
    --> a1 : if kw c k < 0 then mix c 1 e1 k ≤ gg (ka k) (kc k 1) (x.ofLp 1) else gg (ka k) (kc k 1) (x.ofLp 1) ≤ mix c 1 e1 k
    --> left✝ : 0 ≤ mix c 2 e2 k
    --> a2 : if kw c k < 0 then mix c 2 e2 k ≤ gg (ka k) (kc k 2) (x.ofLp 2) else gg (ka k) (kc k 2) (x.ofLp 2) ≤ mix c 2 e2 k
    have g (a c x) : 0 ≤ gg a c x := (exp_pos _).le
    rw [gK, G3e, mul_assoc (kw c k)]; split_ifs at a0 a1 a2 with z
    --> z : kw c k < 0;  a0 : mix c 0 e0 k ≤ gg (ka k) (kc k 0) (x.ofLp 0)
    --> a1 : mix c 1 e1 k ≤ gg (ka k) (kc k 1) (x.ofLp 1);  a2 : mix c 2 e2 k ≤ gg (ka k) (kc k 2) (x.ofLp 2)
    --> ⊢ kw c k * (gg (ka k) ((kz k).ofLp 0) (x.ofLp 0) * gg (ka k) ((kz k).ofLp 1) (x.ofLp 1) * gg (ka k) ((kz k).ofLp 2) (x.ofLp 2)) ≤ kw c k * (mix c 0 e0 k * mix c 1 e1 k * mix c 2 e2 k)
    · exact mul_le_mul_of_nonpos_left (mul_le_mul (mul_le_mul a0 a1 ‹_› (g _ _ _)) a2 ‹_› (mul_nonneg (g _ _ _) (g _ _ _))) z.le
    --> z : ¬kw c k < 0;  a0 : gg (ka k) (kc k 0) (x.ofLp 0) ≤ mix c 0 e0 k
    --> a1 : gg (ka k) (kc k 1) (x.ofLp 1) ≤ mix c 1 e1 k;  a2 : gg (ka k) (kc k 2) (x.ofLp 2) ≤ mix c 2 e2 k
    --> ⊢ kw c k * (gg (ka k) ((kz k).ofLp 0) (x.ofLp 0) * gg (ka k) ((kz k).ofLp 1) (x.ofLp 1) * gg (ka k) ((kz k).ofLp 2) (x.ofLp 2)) ≤ kw c k * (mix c 0 e0 k * mix c 1 e1 k * mix c 2 e2 k)
    · exact mul_le_mul_of_nonneg_left (mul_le_mul (mul_le_mul a0 a1 (g _ _ _) ‹_›) a2 (g _ _ _) (by positivity)) (not_lt.1 z)
  --> l : ℕ;  hl : l < nv 2;  j : ℕ;  hj : j < nv 1;  i : ℕ;  hi : i < nv 0
  --> ⊢ ∑ k ∈ range nK, kw c k * en c 1 j k * en c 2 l k * en c 0 i k ≤ par c
  · have := sum_eq_zero_iff.1 ((fct H 9).1 c hc i hi j hj) l (mem_range.2 hl)
    --> this : (if ∑ g ∈ range (dim 8), (fun g => ∑ t ∈ range (st (g + 1) - st g), kw c (st g + t) * en c 0 i (st g + t) * en c 1 j (st g + t)) g * en c 2 l (st g) ≤ par c then 0 else 1) = 0
    simp only [ite_eq_left_iff, one_ne_zero, imp_false, not_not] at this
    --> this : ∑ x ∈ range (dim 8), (∑ t ∈ range (st (x + 1) - st x), kw c (st x + t) * en c 0 i (st x + t) * en c 1 j (st x + t)) * en c 2 l (st x) ≤ par c
    refine le_trans (le_of_eq ?_) this
    --> ⊢ … = ∑ x ∈ range (dim 8), (∑ t ∈ range (st (x + 1) - st x), kw c (st x + t) * en c 0 i (st x + t) * en c 1 j (st x + t)) * en c 2 l (st x)
    obtain ⟨_,z,e,q⟩ := fct H 9
    --> left✝ : ∀ c < 2, ∀ i < nv 0, ∀ j < nv 1, nz c i j = 0;  z : st 0 = 0;  e : st (dim 8) = nK
    --> q : ∀ g < dim 8, st g ≤ st (g + 1) ∧ ∀ c < 2, ∀ l < nv 2, ∀ t < st (g + 1) - st g, en c 2 l (st g + t) = en c 2 l (st g)
    rw [← e]; clear * - z q hc hl; generalize dim 8 = n at q
    --> n : ℕ
    --> q : ∀ g < n, st g ≤ st (g + 1) ∧ ∀ c < 2, ∀ l < nv 2, ∀ t < st (g + 1) - st g, en c 2 l (st g + t) = en c 2 l (st g)
    --> ⊢ ∑ k ∈ range (st n), … = ∑ x ∈ range n, …
    induction n with
    --> q : ∀ g < 0, st g ≤ st (g + 1) ∧ ∀ c < 2, ∀ l < nv 2, ∀ t < st (g + 1) - st g, en c 2 l (st g + t) = en c 2 l (st g)
    --> ⊢ ∑ k ∈ range (st 0), … = ∑ x ∈ range 0, …
    | zero => simp [z]
    | succ n ih =>
      --> ih : (∀ g < n, st g ≤ st (g + 1) ∧ ∀ c < 2, ∀ l < nv 2, ∀ t < st (g + 1) - st g, en c 2 l (st g + t) = en c 2 l (st g)) → ∑ k ∈ range (st n), kw c k * en c 1 j k * en c 2 l k * en c 0 i k = ∑ x ∈ range n, (∑ t ∈ range (st (x + 1) - st x), kw c (st x + t) * en c 0 i (st x + t) * en c 1 j (st x + t)) * en c 2 l (st x)
      --> q : ∀ g < n + 1, …  ⊢ ∑ k ∈ range (st (n + 1)), … = ∑ x ∈ range (n + 1), …
      obtain ⟨a,b⟩ := q n (by omega)
      --> a : st n ≤ st (n + 1)
      --> b : ∀ c < 2, ∀ l < nv 2, ∀ t < st (n + 1) - st n, en c 2 l (st n + t) = en c 2 l (st n)
      rw [sum_range_succ, ← ih fun g h => q g (by omega)]; nth_rw 1 [← Nat.add_sub_cancel' a]
      --> ⊢ ∑ k ∈ range (st n + (st (n + 1) - st n)), … = ∑ k ∈ range (st n), kw c k * en c 1 j k * en c 2 l k * en c 0 i k + (∑ t ∈ range (st (n + 1) - st n), kw c (st n + t) * en c 0 i (st n + t) * en c 1 j (st n + t)) * en c 2 l (st n)
      rw [sum_range_add, sum_mul]; congr 1; /-> ⊢ ∑ x ∈ range (st (n + 1) - st n), kw c (st n + x) * en c 1 j (st n + x) * en c 2 l (st n + x) * en c 0 i (st n + x) = ∑ i_1 ∈ range (st (n + 1) - st n), kw c (st n + i_1) * en c 0 i (st n + i_1) * en c 1 j (st n + i_1) * en c 2 l (st n) -/ exact sum_congr rfl fun t m => by rw [b c hc l hl t (mem_range.1 m)]; /-> t : ℕ;  m : t ∈ range (st (n + 1) - st n)  ⊢ kw c (st n + t) * en c 1 j (st n + t) * en c 2 l (st n) * en c 0 i (st n + t) = kw c (st n + t) * en c 0 i (st n + t) * en c 1 j (st n + t) * en c 2 l (st n) -/ ring
lemma rough1 {u} (g : Gd u) : 0 ≤ qf (par 1) UU u + par 0 * ip u u + ∑ k ∈ range nK, (√(kp k/vol (ka k)) * ip (gK k) u)^2 := by
  have p {k} (m : k ∈ range nK) := (fct H 6).2 k (mem_range.1 m)
  --> p : ∀ {k : ℕ}, k ∈ range nK → 0 < ka k ∧ 0 ≤ kp k
  have A := (HI.sum _ fun k m => ((G3b (p m).1.le (kz k)).mi (BI.sum (s := univ) fun k _ => (g.k k).sq)).hi.cm (kw 1 k)).le
    ((HI.sum univ fun k _ => (g.k k).h (g.k k)).cm (par 1)) fun x => by
      --> x : Space
      --> ⊢ ∑ i ∈ range nK, kw 1 i * (G3 (ka i) (kz i) x * ∑ i, DD i u x ^ 2) ≤ par 1 * ∑ i, DD i u x * DD i u x
      simp only [← mul_assoc (kw _ _), ← sum_mul, ← sq]; /-> ⊢ (∑ i ∈ range nK, kw 1 i * G3 (ka i) (kz i) x) * ∑ i, DD i u x ^ 2 ≤ par 1 * ∑ i, DD i u x ^ 2 -/ exact mul_le_mul_of_nonneg_right (cover H (by omega) x) (by positivity)
  --> A : ∑ i ∈ range nK, kw 1 i * ∫ (x : Space), G3 (ka i) (kz i) x * ∑ i, DD i u x ^ 2 ≤ par 1 * ∑ i, ip (DD i u) (DD i u)
  have B := ((((UUb H).mi g.b.sq).hi.add ((g.b.h g.b).cm (par 0))).add (HI.sum _ fun k m => ((G3b (p m).1.le (kz k)).mi g.b.sq).hi.cm (kp k))).pos fun x => by
    --> x : Space
    --> ⊢ 0 ≤ UU x * u x ^ 2 + par 0 * (u x * u x) + ∑ i ∈ range nK, kp i * (G3 (ka i) (kz i) x * u x ^ 2)
    have c := cover H (c := 0) (by omega) x
    --> c : ∑ k ∈ range nK, kw 0 k * gK k x ≤ par 0
    have : UU x = ∑ k ∈ range nK, (if k < nU then uw k else 0) * gK k x := by
      rw [UU, ← sum_subset (range_mono (fct H 6).1) (by simp; intro k _ a b; /-> k : ℕ;  a✝ : k < nK;  a : nU ≤ k;  b : k < nU  ⊢ uw k = 0 ∨ gK k x = 0 -/ omega)]
      --> ⊢ ∑ t ∈ range nU, uw t * G3 (ua t) (ax (uc t)) x = ∑ x_1 ∈ range nU, (if x_1 < nU then uw x_1 else 0) * gK x_1 x
      exact sum_congr rfl fun k m => by simp [gK,ka,kz,kc,ax,mem_range.1 m]
    simp only [kw, if_true, neg_mul, add_mul, sum_neg_distrib, sum_add_distrib, ← this] at c
    --> c : -(UU x + ∑ x_1 ∈ range nK, kp x_1 * gK x_1 x) ≤ par 0
    simp only [← mul_assoc (kp _), ← sum_mul]; unfold gK at c
    --> c : -(UU x + ∑ x_1 ∈ range nK, kp x_1 * G3 (ka x_1) (kz x_1) x) ≤ par 0
    --> ⊢ 0 ≤ UU x * u x ^ 2 + par 0 * (u x * u x) + (∑ i ∈ range nK, kp i * G3 (ka i) (kz i) x) * u x ^ 2
    linarith [mul_le_mul_of_nonneg_right c (sq_nonneg (u x))]
  --> B : 0 ≤ (∫ (x : Space), UU x * u x ^ 2) + par 0 * ip u u + ∑ i ∈ range nK, kp i * ∫ (x : Space), G3 (ka i) (kz i) x * u x ^ 2
  have C := sum_le_sum fun k m => (mul_le_mul_of_nonneg_left (poincare (p m).1 (kz k) g) (p m).2).trans_eq
    (c := (√(kp k/vol (ka k)) * ip (gK k) u)^2 + kw 1 k * ∫ x, G3 (ka k) (kz k) x * ∑ k, DD k u x^2) (by
      --> k : ℕ;  m : k ∈ range nK
      --> ⊢ kp k * (ip (G3 (ka k) (kz k)) u ^ 2 / √(π / ka k) ^ 3 + (2 * ka k)⁻¹ * ∫ (x : Space), G3 (ka k) (kz k) x * ∑ k, DD k u x ^ 2) = … + kw 1 k * ∫ (x : Space), G3 (ka k) (kz k) x * ∑ k, DD k u x ^ 2
      rw [mul_pow, sq_sqrt (div_nonneg (p m).2 (by unfold vol; positivity)), kw, if_neg one_ne_zero, vol, gK]; /-> ⊢ … = kp k / √(π / ka k) ^ 3 * ip (G3 (ka k) (kz k)) u ^ 2 + kp k / (2 * ka k) * … -/ ring)
  --> C : ∑ i ∈ range nK, kp i * ∫ (x : Space), G3 (ka i) (kz i) x * u x ^ 2 ≤ ∑ i ∈ range nK, ((√(kp i / vol (ka i)) * ip (gK i) u) ^ 2 + kw 1 i * ∫ (x : Space), G3 (ka i) (kz i) x * ∑ k, DD k u x ^ 2)
  rw [sum_add_distrib] at C; unfold qf KE; /-> C : … ≤ ∑ x ∈ range nK, (√(kp x / vol (ka x)) * ip (gK x) u) ^ 2 + ∑ x ∈ range nK, kw 1 x * ∫ (x_1 : Space), G3 (ka x) (kz x) x_1 * ∑ k, DD k u x_1 ^ 2  ⊢ 0 ≤ (par 1 * ∑ k, ip (DD k u) (DD k u) + ∫ (x : Space), UU x * u x ^ 2) + par 0 * ip u u + … -/ linarith
lemma FFb (f a) : BI (FF f a) := .lc (EEb H) _
lemma doti {f a} (h : f = 1 ∨ f = 3 ∨ f = 4 ∨ (f = 0 ∧ a < nP+nO)) (g b) : dot f a g b = ip (FF f a) (FF g b) := by
  rw [FF, FF, ipll (EEb H) (EEb H), sum_comm, sum_product, dot]
  --> ⊢ ∑ j ∈ range nB, ∑ u ∈ range 3, cG a f j u * co b g j u = ∑ x ∈ range nB, ∑ y ∈ range 3, ∑ x_1 ∈ range nB ×ˢ range 3, co a f x_1.1 x_1.2 * ip (EE x_1) (EE (x, y)) * co b g (x, y).1 (x, y).2
  refine sum_congr rfl fun j hj => sum_congr rfl fun u hu => ?_
  --> j : ℕ;  hj : j ∈ range nB;  u : ℕ;  hu : u ∈ range 3
  --> ⊢ cG a f j u * co b g j u = ∑ x ∈ range nB ×ˢ range 3, co a f x.1 x.2 * ip (EE x) (EE (j, u)) * co b g (j, u).1 (j, u).2
  rw [cG, if_pos h, ← sum_mul, sum_product]; congr 1; refine sum_congr rfl fun i hi => ?_
  --> i : ℕ;  hi : i ∈ range nB
  --> ⊢ (if co a f i 0 = 0 ∧ co a f i 1 = 0 ∧ co a f i 2 = 0 then 0 else ∑ t ∈ range 3, co a f i t * Gr i t j u) = ∑ y ∈ range 3, co a f (i, y).1 (i, y).2 * ip (EE (i, y)) (EE (j, u))
  split_ifs with z; /-> z : co a f i 0 = 0 ∧ co a f i 1 = 0 ∧ co a f i 2 = 0  ⊢ 0 = ∑ y ∈ range 3, co a f (i, y).1 (i, y).2 * ip (EE (i, y)) (EE (j, u)) -/ simp [sum_range_succ,z]
  --> z : ¬(co a f i 0 = 0 ∧ co a f i 1 = 0 ∧ co a f i 2 = 0)
  --> ⊢ ∑ t ∈ range 3, co a f i t * Gr i t j u = ∑ y ∈ range 3, co a f (i, y).1 (i, y).2 * ip (EE (i, y)) (EE (j, u))
  exact sum_congr rfl fun t ht => by rw [Gri H (mem_range.1 hi) (mem_range.1 hj) (mem_range.1 ht) (mem_range.1 hu)]
lemma phL' : ∀ i ∈ range nB, Lap (ph i) (pL i) := fun i h => phL H (by simp at h; /-> h : i < nB  ⊢ i < nB + nH -/ omega)
lemma sKL {k} (m : k ∈ range nK) : ∀ j ∈ range (nt k), 0 < ta k j := fun j h => ((fct H 11) k (mem_range.1 m)).2 j (mem_range.1 h)
lemma sKl {k} (m : k ∈ range nK) : ∀ j ∈ range (nt k), Lap (sK k j) (sL k j) := fun j h => cgL (sKL H m j h) ..
lemma rough2 {u} (g : Gd u) : 0 ≤ qf tk (fun x => UU x + kap) u + ∑ a ∈ range nC, lam a * ip (FC a) u^2 := by
  obtain ⟨p0,p1,p2,_⟩ := fct H 10
  --> p0 : 0 < ek;  p1 : 0 < k1;  p2 : 0 < k2;  right✝ : 0 < k3
  let x (k) := √(kp k/vol (ka k)) * ip (gK k) u
  let t (a) := ∑ k ∈ range nK, x k * XK k a
  let y (k) := lc (range (nt k)) (tw k) (sK k)
  let z (k) := lc (range (nt k)) (tw k) (sL k)
  let h (k) := TK k (fun j => k1*tw k j) fun j => ek*tw k j
  let r (k) := TK k (tr k) fun j => ek*tw k j
  have ly (k) (m : k ∈ range nK) : Lap (y k) (z k) := .lc (sKl H m) _
  have bs {k} (m : k ∈ range nK) (p q : ℕ → ℝ) (j) (h : j ∈ range (nt k)) := cbb (sKl H m j h).g.b (sKl H m j h).b (p j) (q j)
  --> bs : ∀ {k : ℕ}, k ∈ range nK → ∀ (p q : ℕ → ℝ), ∀ j ∈ range (nt k), BI (cb (p j) (sK k j) (q j) (sL k j))
  have bh (k) (m : k ∈ range nK) : BI (h k) := .lc (bs m _ _) _
  have br (k) (m : k ∈ range nK) : BI (r k) := .lc (bs m _ _) _
  have by' (k m) := (ly k m).g.b
  --> by' : ∀ k ∈ range nK, BI (y k)
  have eh (k) : h k = cb k1 (y k) ek (z k) := by ext; simp only [h,y,z,TK,cb,lc]; /-> x✝ : Space  ⊢ ∑ i ∈ range (nt k), 1 * (k1 * tw k i * sK k i x✝ + ek * tw k i * sL k i x✝) = k1 * ∑ i ∈ range (nt k), tw k i * sK k i x✝ + ek * ∑ i ∈ range (nt k), tw k i * sL k i x✝ -/ sring
  have KKe (k) (m : k ∈ range nK) (l) (n : l ∈ range nK) : KK k l = ip (y k) (h l) + ip (r k) (r l)/k2 := by
    have : y k = TK k (tw k) fun _ => 0 := by ext; /-> x✝ : Space  ⊢ y k x✝ = TK k (tw k) (fun x => 0) x✝ -/ simp [y,TK,cb,lc]
    --> this : y k = TK k (tw k) fun x => 0
    simp only [this,h,r,TK,KK]; rw [ipll (bs m _ _) (bs n _ _), ipll (bs m _ _) (bs n _ _)]
    simp only [sum_div, ← sum_add_distrib]; refine sum_congr rfl fun i a => sum_congr rfl fun j b => ?_
    --> i : ℕ;  a : i ∈ range (nt k);  j : ℕ;  b : j ∈ range (nt l)
    --> ⊢ ss (ta k i) (ta l j) (∑ e ∈ range 3, (kc k e - kc l e) ^ 2) (tr k i * tr l j + k1 * k2 * tw k i * tw l j) (ek * ((tr k i + k2 * tw k i) * tw l j + tw k i * tr l j)) (ek * ek * tw k i * tw l j) / k2 = 1 * ip (cb (tw k i) (sK k i) 0 (sL k i)) (cb (k1 * tw l j) (sK l j) (ek * tw l j) (sL l j)) * 1 + 1 * ip (cb (tr k i) (sK k i) (ek * tw k i) (sL k i)) (cb (tr l j) (sK l j) (ek * tw l j) (sL l j)) * 1 / k2
    simp only [sK, sL, ssi (sKL H m i a) (sKL H n j b), sum_range_succ, sum_range_zero, zero_add, ss]
    generalize ta k i*ta l j/_ = M; generalize (kc k 0-_)^2+_+_ = d; field_simp; /-> M d : ℝ  ⊢ (long) -/ ring
  have P1 := tripsd (fct H 12) (fun k m l n => by
    --> k : ℕ;  m : k < nK;  l : ℕ;  n : l < nK
    --> ⊢ ↑(if k = l then 1 else 0) + ∑ a ∈ range nC, XK k a * XK l a - KK k l = ↑(if l = k then 1 else 0) + ∑ a ∈ range nC, XK l a * XK k a - KK l k
    rw [← mem_range] at m n
    --> m : k ∈ range nK;  n : l ∈ range nK
    rw [KKe k m l n, KKe l n k m, eh, eh, cbr (by' l n) (ly l n).b (by' k m), cbr (by' k m) (ly k m).b (by' l n), (ly k m).sy (ly l n), ipc (y k), ipc (z k), ipc (r k)]
    --> ⊢ … - (k1 * ip (y l) (y k) + ek * ip (y l) (z k) + ip (r l) (r k) / k2) = … - (k1 * ip (y l) (y k) + ek * ip (y l) (z k) + ip (r l) (r k) / k2)
    simp only [eq_comm (a := k), mul_comm (XK k _)]) x
  let c (a) := lc (range nB) (chi a) ph
  let d (a) := lc (range nB) (chi a) pL
  have lC (a) : Lap (c a) (d a) := .lc (phL' H) _
  have eC (a) : FC a = cb k1 (c a) ek (d a) := by
    ext; simp [FC, FFe, co, fco, v3, cb, c, d, lc, show ¬ nP+nO+a < nP by omega]; /-> x✝ : Space  ⊢ ∑ x ∈ range nB, (k1 * chi a x * ph x x✝ + ek * chi a x * pL x x✝) = k1 * ∑ i ∈ range nB, chi a i * ph i x✝ + ek * ∑ i ∈ range nB, chi a i * pL i x✝ -/ sring
  have bC (a) (_ : a ∈ range nC) : BI (FC a) := FFb H _ _
  have Xe (k) (m : k ∈ range nK) (a) : XK k a = ip (y k) (FC a) := by
    have b (i h) := cbb (phL' H i h).g.b (phL' H i h).b k1 ek
    --> b : ∀ i ∈ range nB, BI (cb k1 (ph i) ek (pL i))
    rw [show FC a = lc (range nB) (chi a) fun i => cb k1 (ph i) ek (pL i) by rw [eC]; ext; simp only [cb,c,d,lc]; sring, ipr b (by' k m)]
    --> ⊢ XK k a = ∑ i ∈ range nB, chi a i * ip (y k) (cb k1 (ph i) ek (pL i))
    refine sum_congr rfl fun i hi => congrArg _ ?_
    --> i : ℕ;  hi : i ∈ range nB  ⊢ BK k i = ip (y k) (cb k1 (ph i) ek (pL i))
    rw [ipc, ipr (fun j h => (sKl H m j h).g.b) (b i hi)]; refine sum_congr rfl fun j hj => congrArg _ ?_
    --> j : ℕ;  hj : j ∈ range (nt k)
    --> ⊢ Numerics.bs i (ta k j) (kc k 0) (kc k 1) (kc k 2) = ip (cb k1 (ph i) ek (pL i)) (sK k j)
    have p := add_pos ((fct H 5).1 i (by simp at hi; omega)) (sKL H m j hj)
    --> p : 0 < sa (shl i) + ta k j
    rw [cbl (phL' H i hi).g.b (phL' H i hi).b (sKl H m j hj).g.b, ph, pL, sK, cgs p, cLs p]; simp only [Numerics.bs, zero_sub, neg_sq]; ring
  let Y := lc (range nK) x y; let Z := lc (range nK) x z; let R := lc (range nK) x r
  let C := lc (range nC) t c; let D := lc (range nC) t d
  have LY : Lap Y Z := .lc ly _
  have LC : Lap C D := .lc (fun a _ => lC a) _
  have eY : cb k1 Y ek Z = lc (range nK) x h := by ext; simp only [Y,Z,lc,eh,cb]; /-> x✝ : Space  ⊢ k1 * ∑ i ∈ range nK, x i * y i x✝ + ek * ∑ i ∈ range nK, x i * z i x✝ = ∑ x_1 ∈ range nK, x x_1 * (k1 * y x_1 x✝ + ek * z x_1 x✝) -/ sring
  have eD : cb k1 C ek D = lc (range nC) t FC := by ext; simp only [C,D,lc,eC,cb]; /-> x✝ : Space  ⊢ k1 * ∑ i ∈ range nC, t i * c i x✝ + ek * ∑ i ∈ range nC, t i * d i x✝ = ∑ x ∈ range nC, t x * (k1 * c x x✝ + ek * d x x✝) -/ sring
  have h1 : ip Y (cb k1 Y ek Z) + ip R R/k2 ≤ ∑ k ∈ range nK, x k^2 + ∑ a ∈ range nC, t a^2 := by
    have s := sqsum (range nK) (range nC) x XK fun _ => 1; simp only [one_mul] at s
    --> s : ∑ x_1 ∈ range nK, ∑ x_2 ∈ range nK, (x x_1 * ∑ x ∈ range nC, XK x_1 x * XK x_2 x) * x x_2 = ∑ x_1 ∈ range nC, (∑ i ∈ range nK, x i * XK i x_1) ^ 2
    push_cast at P1; simp only [mul_sub, sub_mul, mul_add, add_mul, sum_add_distrib, sum_sub_distrib, diagsum _ _ fun _ => 1, s, one_mul] at P1
    --> P1 : 0 ≤ ∑ x_1 ∈ range nK, x x_1 ^ 2 + ∑ x_1 ∈ range nC, (∑ i ∈ range nK, x i * XK i x_1) ^ 2 - ∑ x_1 ∈ range nK, ∑ x_2 ∈ range nK, x x_1 * KK x_1 x_2 * x x_2
    refine le_trans (le_of_eq ?_) (sub_nonneg.1 P1)
    --> ⊢ ip Y (cb k1 Y ek Z) + ip R R / k2 = ∑ x_1 ∈ range nK, ∑ x_2 ∈ range nK, x x_1 * KK x_1 x_2 * x x_2
    rw [eY, ipll by' bh, ipll br br]; simp only [sum_div, ← sum_add_distrib]
    --> ⊢ ∑ x_1 ∈ range nK, ∑ x_2 ∈ range nK, (x x_1 * ip (y x_1) (h x_2) * x x_2 + x x_1 * ip (r x_1) (r x_2) * x x_2 / k2) = …
    exact sum_congr rfl fun k m => sum_congr rfl fun l n => by rw [KKe k m l n]; /-> k : ℕ;  m : k ∈ range nK;  l : ℕ;  n : l ∈ range nK  ⊢ x k * ip (y k) (h l) * x l + x k * ip (r k) (r l) * x l / k2 = x k * (ip (y k) (h l) + ip (r k) (r l) / k2) * x l -/ ring
  have h2 : ip Y (cb k1 C ek D) = ∑ a ∈ range nC, t a^2 := by
    rw [eD, ipr bC LY.g.b]; refine sum_congr rfl fun a m => ?_
    --> a : ℕ;  m : a ∈ range nC  ⊢ t a * ip Y (FC a) = t a ^ 2
    rw [sq, ipl by' (bC a m)]; congr 1; /-> ⊢ ∑ i ∈ range nK, x i * ip (y i) (FC a) = t a -/ exact sum_congr rfl fun k m => by rw [Xe k m]
  have h3 : ip C (cb k1 C ek D) ≤ ∑ a ∈ range nC, (1-1/lam a) * t a^2 := by
    have P := (fct H 13).2 t
    simp only [mul_sub, sub_mul _ _ (t _), sum_sub_distrib, diagsum _ _ fun a => 1-1/lam a] at P
    --> P : 0 ≤ ∑ i ∈ range nC, (1 - 1 / lam i) * t i ^ 2 - ∑ x ∈ range nC, ∑ x_1 ∈ range nC, t x * dot 4 x 0 (nP + nO + x_1) * t x_1
    refine le_trans (le_of_eq ?_) (sub_nonneg.1 P)
    --> ⊢ ip C (cb k1 C ek D) = ∑ x ∈ range nC, ∑ x_1 ∈ range nC, t x * dot 4 x 0 (nP + nO + x_1) * t x_1
    rw [eD, ipll (fun a _ => (lC a).g.b) bC]; refine sum_congr rfl fun a m => sum_congr rfl fun b _ => ?_
    --> a : ℕ;  m : a ∈ range nC;  b : ℕ;  x✝ : b ∈ range nC
    --> ⊢ t a * ip (c a) (FC b) * t b = t a * dot 4 a 0 (nP + nO + b) * t b
    rw [doti H (by simp), show FF 4 a = c a by ext; simp [FFe,co,v3,c,lc,mem_range.1 m]]; /-> ⊢ t a * ip (c a) (FC b) * t b = t a * ip (c a) (FF 0 (nP + nO + b)) * t b -/ rfl
  have h4 : ip u (cb k1 Y ek Z) = ip u R + ∑ k ∈ range nK, x k^2 := by
    rw [eY, ipr bh g.b, ipr br g.b, ← sum_add_distrib]; refine sum_congr rfl fun k m => ?_
    --> k : ℕ;  m : k ∈ range nK  ⊢ x k * ip u (h k) = x k * ip u (r k) + x k ^ 2
    have : ip u (h k) = ip u (r k) + x k := ((g.b.h (br k m)).add (((G3i ((fct H 6).2 k (mem_range.1 m)).1 (kz k)).h g.b).cm _)).eq fun p => by
      --> p : Space  ⊢ u p * h k p = u p * r k p + √(kp k / vol (ka k)) * (G3 (ka k) (kz k) p * u p)
      have e : sK k 0 p = G3 (ka k) (kz k) p := by simp [sK,cg,s3,mn,G3e,kz,ta]
      simp only [h,r,TK,lc,cb,tr,one_mul,sub_mul,sum_add_distrib,sum_sub_distrib,ite_mul,zero_mul,sum_ite_eq',mem_range,((fct H 11) k (mem_range.1 m)).1,if_true,e]; /-> ⊢ u p * (∑ x ∈ range (nt k), k1 * tw k x * sK k x p + ∑ x ∈ range (nt k), ek * tw k x * sL k x p) = u p * (∑ x ∈ range (nt k), k1 * tw k x * sK k x p - √(kp k / vol (ka k)) * G3 (ka k) (kz k) p + ∑ x ∈ range (nt k), ek * tw k x * sL k x p) + … -/ ring
    rw [this]; /-> ⊢ x k * (ip u (r k) + x k) = x k * ip u (r k) + x k ^ 2 -/ ring
  have h5 : 2 * ip u (cb k1 C ek D) + ∑ a ∈ range nC, (1-1/lam a) * t a^2 ≤ ∑ a ∈ range nC, t a^2 + ∑ a ∈ range nC, lam a * ip (FC a) u^2 := by
    rw [eD, ipr bC g.b, mul_sum, ← sum_add_distrib, ← sum_add_distrib]; refine sum_le_sum fun a m => ?_
    --> a : ℕ;  m : a ∈ range nC
    --> ⊢ 2 * (t a * ip u (FC a)) + (1 - 1 / lam a) * t a ^ 2 ≤ t a ^ 2 + lam a * ip (FC a) u ^ 2
    have := (fct H 13).1 a (mem_range.1 m); rw [ipc]; field_simp; /-> this : 0 < lam a  ⊢ t a * (2 * ip (FC a) u * lam a + t a * (lam a - 1)) ≤ lam a * (t a ^ 2 + ip (FC a) u ^ 2 * lam a) -/ nlinarith [sq_nonneg (t a - lam a * ip (FC a) u)]
  have h6 := amgm g.b (show BI R from .lc br _) p2
  --> h6 : 0 ≤ k2 * ip u u + 2 * ip u R + ip R R / k2
  have h7 := (tang g (LY.cb LC 1 (-1)) (.const k1) ek (h := cb 1 (cb k1 Y ek Z) (-1) (cb k1 C ek D)) fun _ => by simp only [cb]; ring).2
  --> h7 : qf ek (fun x => k1) (cb 1 u (-1) (cb 1 Y (-1) C)) = qf ek (fun x => k1) u - 2 * ip u (cb 1 (cb k1 Y ek Z) (-1) (cb k1 C ek D)) + ip (cb 1 Y (-1) C) (cb 1 (cb k1 Y ek Z) (-1) (cb k1 C ek D))
  have h8 (v) : 0 ≤ qf ek (fun _ => k1) v := add_nonneg (mul_nonneg p0.le (sum_nonneg fun _ _ => ip0 _)) (integral_nonneg fun _ => by positivity)
  --> h8 : ∀ (v : Space → ℝ), 0 ≤ qf ek (fun x => k1) v
  have h9 : qf tk (fun x => UU x + kap) u = qf (par 1) UU u + qf ek (fun _ => k1) u + (par 0+k2) * ip u u := by
    rw [qf, ((((UUb H).mi g.b.sq).hi.add (g.b.sq.cm k1).hi).add ((g.b.h g.b).cm (par 0+k2))).eq fun x => by rw [kap]; ring]; simp only [qf,ek]; /-> ⊢ tk * KE u u + (((∫ (x : Space), UU x * u x ^ 2) + ∫ (x : Space), k1 * u x ^ 2) + (par 0 + k2) * ip u u) = (par 1 * KE u u + ∫ (x : Space), UU x * u x ^ 2) + ((tk - par 1) * KE u u + ∫ (x : Space), k1 * u x ^ 2) + (par 0 + k2) * ip u u -/ ring
  --> h9 : qf tk (fun x => UU x + kap) u = qf (par 1) UU u + qf ek (fun x => k1) u + (par 0 + k2) * ip u u
  have h0 : ip C (cb k1 Y ek Z) = ip Y (cb k1 C ek D) := by rw [cbr LY.g.b LY.b LC.g.b, cbr LC.g.b LC.b LY.g.b, LC.sy LY, ipc C, ipc D]
  have b1 := cbb LY.g.b LY.b k1 ek; have b2 := cbb LC.g.b LC.b k1 ek
  --> b1 : BI (cb k1 Y ek Z);  b2 : BI (cb k1 C ek D)
  rw [cbl LY.g.b LC.g.b (cbb b1 b2 _ _), cbr b1 b2 g.b, cbr b1 b2 LY.g.b, cbr b1 b2 LC.g.b] at h7
  --> h7 : … = qf ek (fun x => k1) u - 2 * (1 * ip u (cb k1 Y ek Z) + -1 * ip u (cb k1 C ek D)) + (1 * (1 * ip Y (cb k1 Y ek Z) + -1 * ip Y (cb k1 C ek D)) + -1 * (1 * ip C (cb k1 Y ek Z) + -1 * ip C (cb k1 C ek D)))
  have r : 0 ≤ _ + ∑ k ∈ range nK, x k^2 := rough1 H g
  --> br : ∀ k ∈ range nK, BI (r✝ k)
  --> KKe : ∀ k ∈ range nK, ∀ l ∈ range nK, KK k l = ip (y k) (h l) + ip (r✝ k) (r✝ l) / k2
  --> r : 0 ≤ qf (par 1) UU u + par 0 * ip u u + ∑ k ∈ range nK, x k ^ 2
  linarith [(h8 _).trans_eq h7]
lemma onebody {u} (g : Gd u) : ∑ a ∈ range nP, ∑ b ∈ range nP, ip (ph a) u * B1 a b * ip (ph b) u ≤
    qf tk (fun x => UU x + kap + k3) u + ∑ a ∈ range nO, ip (FF 0 (nP+a)) u^2 := by
  let m (a) := ip (FF 0 a) u
  let L (f) := lc (range nF) m (FF f)
  have b (f) (a) (_ : a ∈ range nF) := FFb H f a
  --> b : ∀ (f a : ℕ), a ∈ range nF → BI (FF f a)
  have bL (f) : BI (L f) := .lc (b f) _
  have l : Lap (L 1) (lc (range nF) m fun a => lc (range nB) (yy a) pL) := .lc (fun a _ => by
    --> a : ℕ;  x✝ : a ∈ range nF  ⊢ Lap (FF 1 a) (lc (range nB) (yy a) pL)
    rw [show FF 1 a = lc (range nB) (yy a) ph by ext; simp [FFe,co,v3,lc]]; exact .lc (phL' H) _) _
  have w := (UUb H).add (.const kap)
  --> w : BM fun x => UU x + kap
  obtain ⟨G,T⟩ := tang g l w tk (h := L 2) fun x => by simp [L,lc,FFe,co,v3]; /-> x : Space  ⊢ ∑ x_1 ∈ range nF, m x_1 * ∑ x_2 ∈ range nB, (kap * yy x_1 x_2 * ph x_2 x + tk * yy x_1 x_2 * pL x_2 x + yy x_1 x_2 * (UU x * ph x_2 x)) = tk * ∑ i ∈ range nF, m i * ∑ i_1 ∈ range nB, yy i i_1 * pL i_1 x + (UU x + kap) * ∑ x_1 ∈ range nF, m x_1 * ∑ x_2 ∈ range nB, yy x_1 x_2 * ph x_2 x -/ sring
  --> G : Gd (cb 1 u (-1) (L 1))
  --> T : qf tk (fun x => UU x + kap) (cb 1 u (-1) (L 1)) = qf tk (fun x => UU x + kap) u - 2 * ip u (L 2) + ip (L 1) (L 2)
  have R := rough2 H G
  --> R : 0 ≤ qf tk (fun x => UU x + kap) (cb 1 u (-1) (L 1)) + ∑ a ∈ range nC, lam a * ip (FC a) (cb 1 u (-1) (L 1)) ^ 2
  have e1 (c) (h : c ∈ range nC) : lam c * ip (FC c) (cb 1 u (-1) (L 1))^2 = lam c * (∑ a ∈ range nF, m a * mis a c)^2 := by
    have : nP+nO+c < nF := by simpa [nF] using h
    rw [FC, cbr g.b (bL 1) (FFb H _ _), ipc _ (L 1), ipl (b 1) (FFb H _ _)]; congr 2
    --> ⊢ 1 * ip (FF 0 (nP + nO + c)) u + -1 * ∑ i ∈ range nF, m i * ip (FF 1 i) (FF 0 (nP + nO + c)) = ∑ a ∈ range nF, m a * mis a c
    simp [mis, mul_sub, doti H (f := 1) (.inl rfl), this]; /-> ⊢ ip (FF 0 (nP + nO + c)) u + -… = m (nP + nO + c) - ∑ x ∈ range nF, m x * ip (FF 1 x) (FF 0 (nP + nO + c)) -/ rfl
  rw [sum_congr rfl e1, T] at R
  --> R : 0 ≤ qf tk (fun x => UU x + kap) u - 2 * ip u (L 2) + ip (L 1) (L 2) + ∑ x ∈ range nC, lam x * (∑ a ∈ range nF, m a * mis a x) ^ 2
  have e2 : ip u (L 2) = ip u (L 3) + ∑ a ∈ range nF, ∑ b ∈ range nF, m a * zz a b * m b := by
    rw [ipr (b 2) g.b, ipr (b 3) g.b, ← sum_add_distrib]; refine sum_congr rfl fun a _ => ?_
    --> a : ℕ;  x✝ : a ∈ range nF
    --> ⊢ m a * ip u (FF 2 a) = m a * ip u (FF 3 a) + ∑ b ∈ range nF, m a * zz a b * m b
    have : ip u (FF 3 a) = ip u (FF 2 a) - ∑ c ∈ range nF, zz a c * m c := by
      simp only [m, ipc _ u, FF, ipr (EEb H) g.b, mul_sum]; rw [sum_comm, ← sum_sub_distrib]; scg
      --> x✝¹ : ℕ × ℕ;  x✝ : x✝¹ ∈ range nB ×ˢ range 3
      --> ⊢ co a 3 x✝¹.1 x✝¹.2 * ip u (EE x✝¹) = co a 2 x✝¹.1 x✝¹.2 * ip u (EE x✝¹) - ∑ x ∈ range nF, zz a x * (co x 0 x✝¹.1 x✝¹.2 * ip u (EE x✝¹))
      simp [co, sub_mul, sum_mul, mul_assoc]
    rw [this]; simp only [mul_assoc, ← mul_sum]; /-> ⊢ m a * ip u (FF 2 a) = m a * (ip u (FF 2 a) - ∑ c ∈ range nF, zz a c * m c) + m a * ∑ i ∈ range nF, zz a i * m i -/ ring
  have P := (fct H 16) m
  simp only [mul_sub, sub_mul, mul_add, add_mul, sum_add_distrib, sum_sub_distrib, sqsum, doti H (f := 1) (.inl rfl), doti H (f := 3) (.inr (.inl rfl))] at P
  have e3 : ip (L 1) (L 2) = _ := ipll (b 1) (b 2) m m
  --> e3 : ip (L 1) (L 2) = ∑ i ∈ range nF, ∑ j ∈ range nF, m i * ip (FF 1 i) (FF 2 j) * m j
  have e4 : ip (L 3) (L 3)/k3 = ∑ a ∈ range nF, ∑ b ∈ range nF, m a * (ip (FF 3 a) (FF 3 b)/k3) * m b := by rw [ipll (b 3) (b 3)]; /-> ⊢ (∑ i ∈ range nF, ∑ j ∈ range nF, m i * ip (FF 3 i) (FF 3 j) * m j) / k3 = … -/ sring
  have e5 : ∑ a ∈ range nF, ∑ b ∈ range nF, m a * (2*zz a b) * m b = 2 * ∑ a ∈ range nF, ∑ b ∈ range nF, m a * zz a b * m b := by sring
  have e6 : ∑ a ∈ range nF, ∑ b ∈ range nF, m a * (if a < nP ∧ b < nP then B1 a b else 0) * m b = ∑ a ∈ range nP, ∑ b ∈ range nP, ip (ph a) u * B1 a b * ip (ph b) u := by
    have s : range nP ⊆ range nF := range_mono (by unfold nF; /-> ⊢ nP ≤ nP + nO + nC -/ omega)
    have e {a} (h : a < nP) : FF 0 a = ph a := by ext; /-> x✝ : Space  ⊢ FF 0 a x✝ = ph a x✝ -/ simp [FFe,co,fco,v3,h,h.trans_le (fct H 5).2]
    rw [← sum_subset s fun a _ h => by simp [mem_range.not.1 h]]; refine sum_congr rfl fun a h => ?_
    --> a : ℕ;  h : a ∈ range nP
    --> ⊢ ∑ b ∈ range nF, (m a * if a < nP ∧ b < nP then B1 a b else 0) * m b = ∑ b ∈ range nP, ip (ph a) u * B1 a b * ip (ph b) u
    rw [← sum_subset s fun a _ h => by simp [mem_range.not.1 h]]; refine sum_congr rfl fun b k => ?_
    --> b : ℕ;  k : b ∈ range nP
    --> ⊢ (m a * if a < nP ∧ b < nP then B1 a b else 0) * m b = ip (ph a) u * B1 a b * ip (ph b) u
    rw [mem_range] at h k; /-> h : a < nP;  k : b < nP -/ simp [m,e,h,k]
  have e7 : ∑ a ∈ range nF, ∑ b ∈ range nF, m a * ((if a = b ∧ nP ≤ a ∧ a < nP+nO then 1 else 0 : ℕ) : ℝ) * m b = ∑ a ∈ range nO, ip (FF 0 (nP+a)) u^2 := by
    simp only [ite_and (_ = _)]; push_cast; rw [diagsum, nF, sum_range_add, sum_range_add, sum_eq_zero fun a h => by simp [(mem_range.1 h).not_ge], sum_eq_zero (s := range nC) (by simp), zero_add, add_zero]
    --> ⊢ ∑ x ∈ range nO, (if nP ≤ nP + x ∧ nP + x < nP + nO then 1 else 0) * m (nP + x) ^ 2 = …
    exact sum_congr rfl fun a h => by simp [mem_range.1 h, m]
  have e8 : qf tk (fun x => UU x + kap + k3) u = qf tk (fun x => UU x + kap) u + k3 * ip u u := by
    rw [qf, ((w.mi g.b.sq).hi.add ((g.b.h g.b).cm k3)).eq fun x => by ring, qf]; /-> ⊢ tk * KE u u + ((∫ (x : Space), (UU x + kap) * u x ^ 2) + k3 * ip u u) = (tk * KE u u + ∫ (x : Space), (UU x + kap) * u x ^ 2) + k3 * ip u u -/ ring
  linarith [amgm g.b (bL 3) (fct H 10).2.2.2]
end Numerics
end
noncomputable section
open MeasureTheory Finset Real
namespace Numerics
def PP := range nP ×ˢ range nP
def pq (i : ℕ) : Space → ℝ := if i < nP then ph i else fun _ => 0
def S4 (n : ℕ) (f : ℕ → ℕ → ℕ → ℕ → ℝ) := ∑ a ∈ range n, ∑ b ∈ range n, ∑ c ∈ range n, ∑ d ∈ range n, f a b c d
lemma S4a (n f) : S4 n f = S4 n fun a b c d => f b a c d := sum_comm
lemma S4b (n f) : S4 n f = S4 n fun a b c d => f a c b d := sum_congr rfl fun _ _ => sum_comm
lemma S4c (n f) : S4 n f = S4 n fun a b c d => f a b d c := sum_congr rfl fun _ _ => sum_congr rfl fun _ _ => sum_comm
lemma S4e {n f g} (h : ∀ a < n, ∀ b < n, ∀ c < n, ∀ d < n, f a b c d = g a b c d) : S4 n f = S4 n g := by
  unfold S4; scg; apply h <;> rwa [← mem_range]
lemma S4p (n f g) : S4 n f + S4 n g = S4 n fun a b c d => f a b c d + g a b c d := by simp only [S4, sum_add_distrib]
lemma S4P (f : ℕ × ℕ → ℕ × ℕ → ℝ) : ∑ i ∈ PP, ∑ j ∈ PP, f i j = S4 nP fun a b c d => f (a,b) (c,d) := by simp only [PP, sum_product, S4]
def s8 (K : ℕ → ℕ → ℕ → ℕ → ℝ) (b u v : ℕ) := 2*(K (bI b u) (bJ b u) (bI b v) (bJ b v) + sgn b * K (bI b u) (bJ b u) (bJ b v) (bI b v))
def ex8 (x : ℕ → ℕ → ℝ) (i : ℕ × ℕ) := ∑ b ∈ range 8, ∑ u ∈ range (bd b), x b u * ((if (bI b u, bJ b u) = i then 1 else 0) + sgn b * if (bJ b u, bI b u) = i then 1 else 0)
lemma clc (p q) : cl p q = cl q p := by simp [cl, add_comm]
lemma sum_mul' (a b : ℕ) (f : ℕ → ℝ) : ∑ t ∈ range (a*b), f t = ∑ i ∈ range a, ∑ j ∈ range b, f (b*i+j) := by
  induction a with
  | zero => simp
  | succ a ih => rw [add_mul, one_mul, sum_range_add, ih, sum_range_succ, mul_comm]
open Matrix in
lemma invb {n} {R Y : ℕ → ℕ → ℝ} {e : ℝ} (he : 0 < e) (r : ∀ i < n, ∀ j < n, R i j = R j i) (y : ∀ i < n, ∀ j < n, Y i j = Y j i)
    (p : psd n fun u v => if v ≤ u then two u v * (R u v - ∑ w ∈ range n, R u w * (∑ z ∈ range n, Y w z * R v z) - if u = v then e else 0) else 0) (m : ℕ → ℝ) :
    ∃ x : ℕ → ℝ, ∑ u ∈ range n, ∑ v ∈ range n, m u * Y u v * m v + ∑ u ∈ range n, ∑ v ∈ range n, x u * R u v * x v ≤ 2 * ∑ u ∈ range n, x u * m u := by
  let A : Matrix (Fin n) (Fin n) ℝ := .of fun i j => R i j
  let B : Matrix (Fin n) (Fin n) ℝ := .of fun i j => Y i j
  have a : Aᵀ = A := by ext i j; /-> i j : Fin n  ⊢ Aᵀ i j = A i j -/ exact r _ j.2 _ i.2
  let X (x : Fin n → ℝ) (i : ℕ) := if h : i < n then x ⟨i,h⟩ else 0
  have hX (x) (i : Fin n) : X x i = x i := by simp [X]
  have q (x : ℕ → ℝ) (K : ℕ → ℕ → ℝ) : ∑ u ∈ range n, ∑ v ∈ range n, x u * K u v * x v = (fun i : Fin n => x i) ⬝ᵥ (of fun i j : Fin n => K i j) *ᵥ fun i => x i := by
    simp only [sum_range, dotProduct, mulVec, of_apply]; /-> ⊢ ∑ i, ∑ i_1, x ↑i * K ↑i ↑i_1 * x ↑i_1 = ∑ i, x ↑i * ∑ i_1, K ↑i ↑i_1 * x ↑i_1 -/ sring
  have P (x) : 0 ≤ x ⬝ᵥ (A - A*(B*Aᵀ) - e • 1) *ᵥ x := by
    have := tripsd p (fun i h j k => by
      --> i : ℕ;  h : i < n;  j : ℕ;  k : j < n
      --> ⊢ (R i j - ∑ w ∈ range n, R i w * ∑ z ∈ range n, Y w z * R j z - if i = j then e else 0) = R j i - ∑ w ∈ range n, R j w * ∑ z ∈ range n, Y w z * R i z - if j = i then e else 0
      rw [r i h j k]; congr 1; congr 1
      --> ⊢ ∑ w ∈ range n, R i w * ∑ z ∈ range n, Y w z * R j z = ∑ w ∈ range n, R j w * ∑ z ∈ range n, Y w z * R i z
      · simp only [mul_sum]; rw [sum_comm]; /-> ⊢ ∑ y ∈ range n, ∑ x ∈ range n, R i x * (Y x y * R j y) = ∑ x ∈ range n, ∑ i_1 ∈ range n, R j x * (Y x i_1 * R i i_1) -/ exact sum_congr rfl fun a h => sum_congr rfl fun b k => by rw [y a (mem_range.1 h) b (mem_range.1 k)]; /-> a : ℕ;  h : a ∈ range n;  b : ℕ;  k : b ∈ range n  ⊢ R i b * (Y b a * R j a) = R j a * (Y b a * R i b) -/ ring
      --> ⊢ (if i = j then e else 0) = if j = i then e else 0
      · simp only [eq_comm]) (X x)
    rw [q] at this; simp only [hX] at this; refine this.trans_eq ?_; congr 2; ext i j
    --> this : 0 ≤ (fun i => x i) ⬝ᵥ (of fun i j => R ↑i ↑j - ∑ w ∈ range n, R (↑i) w * ∑ z ∈ range n, Y w z * R (↑j) z - if ↑i = ↑j then e else 0) *ᵥ fun i => x i
    --> i j : Fin n
    --> ⊢ of (fun i j => R ↑i ↑j - ∑ w ∈ range n, R (↑i) w * ∑ z ∈ range n, Y w z * R (↑j) z - if ↑i = ↑j then e else 0) i j = (A - A * (B * Aᵀ) - e • 1) i j
    simp [A,B,Matrix.mul_apply,sum_range,Matrix.one_apply,Fin.ext_iff]
  simp only [a, sub_mulVec, dotProduct_sub, ← mulVec_mulVec, smul_mulVec, one_mulVec, dotProduct_smul, smul_eq_mul] at P
  --> P : ∀ (x : Fin n → ℝ), 0 ≤ x ⬝ᵥ A *ᵥ x - x ⬝ᵥ A *ᵥ B *ᵥ A *ᵥ x - e * x ⬝ᵥ x
  have z (x : Fin n → ℝ) : 0 ≤ x ⬝ᵥ x := sum_nonneg fun _ _ => mul_self_nonneg _
  obtain ⟨x,hx⟩ := LinearMap.surjective_of_injective (f := A.mulVecLin) ((injective_iff_map_eq_zero _).2 fun x (h : A *ᵥ x = 0) => by
    --> x : Fin n → ℝ;  h : A *ᵥ x = 0  ⊢ x = 0
    have := P x; simp [h] at this
    --> this : e * x ⬝ᵥ x ≤ 0
    exact dotProduct_self_eq_zero.1 (le_antisymm (by nlinarith) (z x))) fun i => m i
  --> x : Fin n → ℝ;  hx : A.mulVecLin x = fun i => m ↑i
  change A *ᵥ x = _ at hx
  --> hx : A *ᵥ x = fun i => m ↑i
  have P := P x
  --> P : 0 ≤ x ⬝ᵥ A *ᵥ x - x ⬝ᵥ A *ᵥ B *ᵥ A *ᵥ x - e * x ⬝ᵥ x
  rw [dotProduct_mulVec x A (B *ᵥ _), ← mulVec_transpose, a, hx] at P
  --> P : 0 ≤ ((x ⬝ᵥ fun i => m ↑i) - (fun i => m ↑i) ⬝ᵥ B *ᵥ fun i => m ↑i) - e * x ⬝ᵥ x
  refine ⟨X x, ?_⟩; rw [q,q,sum_range]; simp only [hX]
  --> ⊢ (((fun i => m ↑i) ⬝ᵥ (of fun i j => Y ↑i ↑j) *ᵥ fun i => m ↑i) + (fun i => x i) ⬝ᵥ (of fun i j => R ↑i ↑j) *ᵥ fun i => x i) ≤ 2 * ∑ x_1, x x_1 * m ↑x_1
  change _ ⬝ᵥ B *ᵥ _ + x ⬝ᵥ A *ᵥ x ≤ 2 * (x ⬝ᵥ fun i => m i)
  --> ⊢ ((fun i => m ↑i) ⬝ᵥ B *ᵥ fun i => m ↑i) + x ⬝ᵥ A *ᵥ x ≤ 2 * x ⬝ᵥ fun i => m ↑i
  rw [hx]; /-> ⊢ (((fun i => m ↑i) ⬝ᵥ B *ᵥ fun i => m ↑i) + x ⬝ᵥ fun i => m ↑i) ≤ 2 * x ⬝ᵥ fun i => m ↑i -/ linarith [mul_nonneg he.le (z x)]
variable (H : Facts)
include H
lemma pqb (i) : BI (pq i) := by
  unfold pq; split_ifs; exact (phL H (by have := (fct H 5).2; omega)).g.b; /-> h✝ : ¬i < nP  ⊢ BI fun x => 0 -/ exact .zero
lemma zge (c u v) : zget c u v = zdir c u v := by
  unfold zget; split_ifs with h; swap; /-> h : ¬(max u v < npos (c % 4) ∧ max u v < 4000)  ⊢ zdir c u v = zdir c u v -/ rfl
  --> h : max u v < npos (c % 4) ∧ max u v < 4000  ⊢ ztab c (tri u v) = zdir c u v
  rcases trid H (i := u) (j := v) (by omega) (by omega) with k|k <;> rw [ztab, k.1, k.2, if_pos (by omega)]
  --> k : pa (tri u v) = v ∧ pb (tri u v) = u  ⊢ zdir c v u = zdir c u v
  simp only [zdir, mul_comm]
lemma zgs (c u v) : zget c u v = zget c v u := by simp only [zge H, zdir, mul_comm]
lemma ZZs (h p q r s) : ZZ h p q r s = ZZ h r s p q := by
  unfold ZZ; by_cases e : cl p q = cl r s; rw [e, zgs H]; /-> e : ¬cl p q = cl r s  ⊢ (if cl p q = cl r s then zget (4 * h + cl p q) (pos p q) (pos r s) else 0) = if cl r s = cl p q then zget (4 * h + cl r s) (pos r s) (pos p q) else 0 -/ rw [if_neg e, if_neg (Ne.symm e)]
lemma zpos {ι : Type} {s : Finset ι} {K} (p : Pos s K) (h : ℕ) (k u : ι → ℕ) : 0 ≤ ∑ i ∈ s, ∑ j ∈ s, (if k i = k j then zget (4*h+k i) (u i) (u j) else 0) * K i j := by
  refine (sum_nonneg (s := s.image k) fun c _ => sum_nonneg (s := range (rk (4*h+c))) fun t _ => p fun i => if k i = c then A2 (u i) (ro (4*h+c)+t) else 0).trans_eq ?_
  --> ⊢ (∑ i ∈ image k s, ∑ i_1 ∈ range (rk (4 * h + i)), ∑ i_2 ∈ s, ∑ j ∈ s, (if k i_2 = i then A2 (u i_2) (ro (4 * h + i) + i_1) else 0) * K i_2 j * if k j = i then A2 (u j) (ro (4 * h + i) + i_1) else 0) = …
  rw [sum_congr rfl fun _ _ => sum_comm, sum_comm]; refine sum_congr rfl fun i m => ?_
  --> i : ι;  m : i ∈ s
  --> ⊢ (∑ x ∈ image k s, ∑ x_1 ∈ range (rk (4 * h + x)), ∑ j ∈ s, (if k i = x then A2 (u i) (ro (4 * h + x) + x_1) else 0) * K i j * if k j = x then A2 (u j) (ro (4 * h + x) + x_1) else 0) = …
  rw [sum_eq_single_of_mem (k i) (mem_image_of_mem _ m) fun c _ n => by simp [n.symm], sum_comm]; refine sum_congr rfl fun j _ => ?_
  --> j : ι;  x✝ : j ∈ s
  --> ⊢ (∑ x ∈ range (rk (4 * h + k i)), (if k i = k i then A2 (u i) (ro (4 * h + k i) + x) else 0) * K i j * if k j = k i then A2 (u j) (ro (4 * h + k i) + x) else 0) = …
  by_cases e : k j = k i
  --> e : k j = k i
  · simp only [e, if_true, zge H, zdir]; /-> ⊢ ∑ x ∈ range (rk (4 * h + k i)), A2 (u i) (ro (4 * h + k i) + x) * K i j * A2 (u j) (ro (4 * h + k i) + x) = (∑ t ∈ range (rk (4 * h + k i)), A2 (u i) (ro (4 * h + k i) + t) * A2 (u j) (ro (4 * h + k i) + t)) * K i j -/ sring
  --> e : ¬k j = k i
  · simp [e, Ne.symm e]
lemma sos {n} {F : (Fin (n+2) → XS) → ℝ} (h : Fm F) : 0 ≤ B0 * fi' F F + ∑ a ∈ range nP, ∑ b ∈ range nP, B1 a b * g1 F (pq a) (pq b)
    + S4 nP (fun a b c d => YS a b c d * g2 F (pq a) (pq b) (pq c) (pq d))/2 := by
  have b := pqb H
  --> b : ∀ (i : ℕ), BI (pq i)
  have Q := zpos H (posQ h (fun i : ℕ × ℕ => b i.1) (fun i => b i.2) PP) 2 (fun i => cl i.1 i.2) (fun i => pos i.1 i.2)
  have T := zpos H (posT h (fun i : ℕ × ℕ => b i.1) (fun i => b i.2) PP) 1 (fun i => cl i.1 i.2) (fun i => pos i.1 i.2)
  --> T : 0 ≤ ∑ i ∈ PP, ∑ j ∈ PP, (if cl i.1 i.2 = cl j.1 j.2 then zget (4 * 1 + cl i.1 i.2) (pos i.1 i.2) (pos j.1 j.2) else 0) * (3 * ip (pq i.1) (pq j.1) * g1 F (pq i.2) (pq j.2) - 2 * g2 F (pq i.2) (pq j.1) (pq j.2) (pq i.1) - g2 F (pq i.2) (pq j.1) (pq i.1) (pq j.2))
  have S := zpos H (posS h (fun i : Option (ℕ × ℕ) => b (i.elim nP (·.1))) (fun i => b (i.elim nP (·.2))) PP.insertNone (·.elim 1 fun _ => 0)) 0 (·.elim 0 fun i => cl i.1 i.2) (·.elim 0 fun i => pos i.1 i.2)
  have z0 : pq nP = fun _ => 0 := by simp [pq]
  --> z0 : pq nP = fun x => 0
  have z1 (q) : g1 F (pq nP) q = 0 ∧ g1 F q (pq nP) = 0 := by simp [z0,g1,an,so,fi',ip]
  have z2 (p q r) : g2 F (pq nP) p q r = 0 ∧ g2 F p (pq nP) q r = 0 := by simp [z0,g2,an,so,fi',ip]
  simp only [sum_insertNone, Option.elim, z1, z2, sum_add_distrib, S4P, ← ZZ.eq_1] at Q T S
  --> Q : 0 ≤ S4 nP fun a b c d => ZZ 2 a b c d * ((4 * ip (pq a) (pq c) * ip (pq b) (pq d) - 2 * ip (pq a) (pq d) * ip (pq b) (pq c)) * fi' F F - 2 * ip (pq a) (pq c) * g1 F (pq b) (pq d) - 2 * ip (pq b) (pq d) * g1 F (pq a) (pq c) + ip (pq a) (pq d) * g1 F (pq b) (pq c) + ip (pq b) (pq c) * g1 F (pq a) (pq d) + g2 F (pq c) (pq d) (pq a) (pq b))
  --> T : 0 ≤ S4 nP fun a b c d => ZZ 1 a b c d * (3 * ip (pq a) (pq c) * g1 F (pq b) (pq d) - 2 * g2 F (pq b) (pq c) (pq d) (pq a) - g2 F (pq b) (pq c) (pq a) (pq d))
  simp only [mul_zero, zero_mul, add_zero, zero_add, one_mul, if_true, eq_comm (a := 0), zgs H _ _ 0] at S
  --> S : 0 ≤ zget 0 0 0 * fi' F F + ∑ x ∈ PP, (if cl x.1 x.2 = 0 then zget (cl x.1 x.2) 0 (pos x.1 x.2) else 0) * g1 F (pq x.1) (pq x.2) + (∑ x ∈ PP, (if cl x.1 x.2 = 0 then zget 0 0 (pos x.1 x.2) else 0) * g1 F (pq x.1) (pq x.2) + S4 nP fun a b c d => (if cl a b = cl c d then zget (cl a b) (pos a b) (pos c d) else 0) * (ip (pq a) (pq c) * g1 F (pq b) (pq d) + g2 F (pq b) (pq c) (pq a) (pq d)))
  simp +contextual only [PP, sum_product] at S
  --> S : 0 ≤ zget 0 0 0 * fi' F F + ∑ x ∈ range nP, ∑ x_1 ∈ range nP, (if cl x x_1 = 0 then zget 0 0 (pos x x_1) else 0) * g1 F (pq x) (pq x_1) + (∑ x ∈ range nP, ∑ x_1 ∈ range nP, (if cl x x_1 = 0 then zget 0 0 (pos x x_1) else 0) * g1 F (pq x) (pq x_1) + S4 nP fun a b c d => (if cl a b = cl c d then zget (cl c d) (pos a b) (pos c d) else 0) * …)
  have e {a c} (p : a < nP) (q : c < nP) : SP a c = ip (pq a) (pq c) := by
    have := (fct H 5).2
    --> this : nP ≤ nB
    rw [SP, ← Gri H (by omega) (by omega) (by omega) (by omega)]; /-> ⊢ ip (EE (a, 0)) (EE (c, 0)) = ip (pq a) (pq c) -/ simp [ip,EE,WW,pX,pq,p,q]
  let γ (a c) := g1 F (pq a) (pq c)
  let Γ (a b c d) := g2 F (pq a) (pq b) (pq c) (pq d)
  have e1 : S4 nP (fun a b c d => YS a b c d * Γ a b c d) = 2 * S4 nP fun a b c d => Y0 a b c d * Γ a b c d := by
    rw [two_mul]; nth_rw 3 [S4a]; nth_rw 3 [S4c]; rw [S4p]; refine S4e fun p _ q _ r _ s _ => ?_
    --> p : ℕ;  x✝³ : p < nP;  q : ℕ;  x✝² : q < nP;  r : ℕ;  x✝¹ : r < nP;  s : ℕ;  x✝ : s < nP
    --> ⊢ YS p q r s * Γ p q r s = Y0 p q r s * Γ p q r s + Y0 q p s r * Γ q p s r
    simp only [Γ, YS]; rw [g2s h (b q) (b p) (b s) (b r)]; /-> ⊢ (Y0 p q r s + Y0 q p s r) * g2 F (pq p) (pq q) (pq r) (pq s) = Y0 p q r s * g2 F (pq p) (pq q) (pq r) (pq s) + Y0 q p s r * g2 F (pq p) (pq q) (pq r) (pq s) -/ ring
  have r1 : S4 nP (fun p q r s => (ZZ 0 p q r s - ZZ 1 p q r s) * Γ q r p s) = _ := (S4a _ _).trans (S4b _ _)
  --> r1 : (S4 nP fun p q r s => (ZZ 0 p q r s - ZZ 1 p q r s) * Γ q r p s) = S4 nP fun a b c d => (ZZ 0 c a b d - ZZ 1 c a b d) * Γ a b c d
  have r2 : S4 nP (fun p q r s => -2*ZZ 1 p q r s * Γ q r s p) = _ := ((S4a _ _).trans (S4b _ _)).trans (S4c _ _)
  --> r2 : (S4 nP fun p q r s => -2 * ZZ 1 p q r s * Γ q r s p) = S4 nP fun a b c d => -2 * ZZ 1 d a b c * Γ a b c d
  have r3 : S4 nP (fun p q r s => ZZ 2 p q r s * Γ r s p q) = _ := (((S4b _ _).trans (S4a _ _)).trans (S4c _ _)).trans (S4b _ _)
  --> r3 : (S4 nP fun p q r s => ZZ 2 p q r s * Γ r s p q) = S4 nP fun a b c d => ZZ 2 c d a b * Γ a b c d
  have r4 : S4 nP (fun p q r s => -2*ZZ 2 p q r s * SP q s * γ p r) = _ := (S4a _ _).trans (S4c _ _)
  --> r4 : (S4 nP fun p q r s => -2 * ZZ 2 p q r s * SP q s * γ p r) = S4 nP fun a b c d => -2 * ZZ 2 b a d c * SP a c * γ b d
  have r5 := S4c nP fun p q r s => ZZ 2 p q r s * SP p s * γ q r
  --> r5 : (S4 nP fun p q r s => ZZ 2 p q r s * SP p s * γ q r) = S4 nP fun a b c d => ZZ 2 a b d c * SP a c * γ b d
  have r6 := S4a nP fun p q r s => ZZ 2 p q r s * SP q r * γ p s
  --> r6 : (S4 nP fun p q r s => ZZ 2 p q r s * SP q r * γ p s) = S4 nP fun a b c d => ZZ 2 b a c d * SP a c * γ b d
  have e2 : ∑ a ∈ range nP, ∑ b ∈ range nP, B1 a b * γ a b = S4 nP (fun p q r s => SP p r*(ZZ 0 p q r s+3*ZZ 1 p q r s-2*ZZ 2 p q r s-2*ZZ 2 q p s r+ZZ 2 p q s r+ZZ 2 q p r s) * γ q s)
      + 2 * ∑ a ∈ range nP, ∑ b ∈ range nP, (if cl a b = 0 then zget 0 0 (pos a b) else 0) * γ a b := by
    rw [S4a, S4c, S4b]; simp only [B1, S4, add_mul _ _ (γ _ _), sum_add_distrib]; congr 1 <;> sring
  have e3 : B0 * fi' F F = zget 0 0 0 * fi' F F + S4 nP fun p q r s => ZZ 2 p q r s*(4*SP p r*SP q s-2*SP p s*SP q r) * fi' F F := by
    simp only [B0, S4, add_mul, sum_mul]
  have r := congrArg₂ (·+·) (congrArg₂ (·+·) (congrArg₂ (·+·) r1 r2) (congrArg₂ (·+·) r3 r4)) (congrArg₂ (·+·) r5 r6)
  have k {q t z l s a b u v w : ℝ} (Q : 0 ≤ q) (T : 0 ≤ t) (S : 0 ≤ z + l + (l+s)) (r : a = b) (e : q+t+s+b = u+v+w+a) : 0 ≤ z+u+(v+2*l)+2*w/2 := by linarith
  rw [e3, e2, e1]; refine k Q T S r ?_
  simp only [S4p]; refine S4e fun p hp q hq r hr s hs => ?_
  --> p : ℕ;  hp : p < nP;  q : ℕ;  hq : q < nP;  r : ℕ;  hr : r < nP;  s : ℕ;  hs : s < nP  ⊢ (long)
  simp only [e, hp, hq, hr, hs, γ, Γ, Y0]; rw [ZZ.eq_1 0 p q r s]; by_cases z : cl p q = cl r s <;> simp only [z, if_true, if_false, mul_zero, zero_add] <;> ring
lemma ex8s (x) (f : ℕ × ℕ → ℝ) : ∑ i ∈ PP, ex8 x i * f i = ∑ b ∈ range 8, ∑ u ∈ range (bd b), x b u * (f (bI b u, bJ b u) + sgn b * f (bJ b u, bI b u)) := by
  simp only [ex8, sum_mul]; rw [sum_comm]; refine sum_congr rfl fun b h => ?_
  --> b : ℕ;  h : b ∈ range 8
  --> ⊢ ∑ x_1 ∈ PP, ∑ i ∈ range (bd b), x b i * ((if (bI b i, bJ b i) = x_1 then 1 else 0) + sgn b * if (bJ b i, bI b i) = x_1 then 1 else 0) * f x_1 = …
  rw [sum_comm]; refine sum_congr rfl fun u k => ?_
  --> u : ℕ;  k : u ∈ range (bd b)
  --> ⊢ ∑ x_1 ∈ PP, x b u * ((if (bI b u, bJ b u) = x_1 then 1 else 0) + sgn b * if (bJ b u, bI b u) = x_1 then 1 else 0) * f x_1 = …
  have := (fct H 17) b (mem_range.1 h) u (mem_range.1 k)
  --> this : bI b u < nP ∧ bJ b u < nP ∧ cl (bI b u) (bJ b u) = b % 4
  simp [mul_add, add_mul, sum_add_distrib, PP, this, mul_assoc]
lemma ex8q (x) (K : ℕ → ℕ → ℕ → ℕ → ℝ) (s : ∀ a b c d, K a b c d = K b a d c) (z : ∀ a b c d, cl a b ≠ cl c d → K a b c d = 0) :
    ∑ i ∈ PP, ∑ j ∈ PP, ex8 x i * K i.1 i.2 j.1 j.2 * ex8 x j = ∑ b ∈ range 8, ∑ u ∈ range (bd b), ∑ v ∈ range (bd b), x b u * s8 K b u v * x b v := by
  simp only [mul_assoc (ex8 _ _), ← mul_sum, mul_comm (K _ _ _ _), ex8s H]
  --> ⊢ ∑ x_1 ∈ range 8, ∑ x_2 ∈ range (bd x_1), x x_1 x_2 * (∑ x_3 ∈ range 8, ∑ x_4 ∈ range (bd x_3), x x_3 x_4 * (K (bI x_1 x_2) (bJ x_1 x_2) (bI x_3 x_4) (bJ x_3 x_4) + sgn x_3 * K (bI x_1 x_2) (bJ x_1 x_2) (bJ x_3 x_4) (bI x_3 x_4)) + sgn x_1 * ∑ x_3 ∈ range 8, ∑ x_4 ∈ range (bd x_3), x x_3 x_4 * (K (bJ x_1 x_2) (bI x_1 x_2) (bI x_3 x_4) (bJ x_3 x_4) + sgn x_3 * K (bJ x_1 x_2) (bI x_1 x_2) (bJ x_3 x_4) (bI x_3 x_4))) = …
  refine sum_congr rfl fun b h => sum_congr rfl fun u k => ?_
  --> b : ℕ;  h : b ∈ range 8;  u : ℕ;  k : u ∈ range (bd b)
  --> ⊢ x b u * (∑ x_1 ∈ range 8, ∑ x_2 ∈ range (bd x_1), x x_1 x_2 * (K (bI b u) (bJ b u) (bI x_1 x_2) (bJ x_1 x_2) + sgn x_1 * K (bI b u) (bJ b u) (bJ x_1 x_2) (bI x_1 x_2)) + sgn b * ∑ x_1 ∈ range 8, ∑ x_2 ∈ range (bd x_1), x x_1 x_2 * (K (bJ b u) (bI b u) (bI x_1 x_2) (bJ x_1 x_2) + sgn x_1 * K (bJ b u) (bI b u) (bJ x_1 x_2) (bI x_1 x_2))) = …
  simp only [mul_sum, ← sum_add_distrib, s (bJ b u)]
  --> ⊢ ∑ x_1 ∈ range 8, ∑ i ∈ range (bd x_1), x b u * (x x_1 i * (K (bI b u) (bJ b u) (bI x_1 i) (bJ x_1 i) + sgn x_1 * K (bI b u) (bJ b u) (bJ x_1 i) (bI x_1 i)) + sgn b * (x x_1 i * (K (bI b u) (bJ b u) (bJ x_1 i) (bI x_1 i) + sgn x_1 * K (bI b u) (bJ b u) (bI x_1 i) (bJ x_1 i)))) = …
  rw [sum_eq_single_of_mem b h]
  --> ⊢ ∑ i ∈ range (bd b), x b u * (x b i * (K (bI b u) (bJ b u) (bI b i) (bJ b i) + sgn b * K (bI b u) (bJ b u) (bJ b i) (bI b i)) + sgn b * (x b i * (K (bI b u) (bJ b u) (bJ b i) (bI b i) + sgn b * K (bI b u) (bJ b u) (bI b i) (bJ b i)))) = …
  · scg; unfold s8 sgn; /-> x✝ : x✝¹ ∈ range (bd b)  ⊢ (long) -/ split_ifs <;> ring
  --> ⊢ ∀ b_1 ∈ range 8, b_1 ≠ b → ∑ i ∈ range (bd b_1), x b u * (x b_1 i * (K (bI b u) (bJ b u) (bI b_1 i) (bJ b_1 i) + sgn b_1 * K (bI b u) (bJ b u) (bJ b_1 i) (bI b_1 i)) + sgn b * (x b_1 i * (K (bI b u) (bJ b u) (bJ b_1 i) (bI b_1 i) + sgn b_1 * K (bI b u) (bJ b u) (bI b_1 i) (bJ b_1 i)))) = 0
  refine fun c h' n => sum_eq_zero fun v k' => ?_
  --> c : ℕ;  h' : c ∈ range 8;  n : c ≠ b;  v : ℕ;  k' : v ∈ range (bd c)
  --> ⊢ x b u * (x c v * (K (bI b u) (bJ b u) (bI c v) (bJ c v) + sgn c * K (bI b u) (bJ b u) (bJ c v) (bI c v)) + sgn b * (x c v * (K (bI b u) (bJ b u) (bJ c v) (bI c v) + sgn c * K (bI b u) (bJ b u) (bI c v) (bJ c v)))) = 0
  rw [mem_range] at h k h' k'
  --> h : b < 8;  k : u < bd b;  h' : c < 8;  k' : v < bd c
  have p := ((fct H 17) b h u k).2.2; have q := ((fct H 17) c h' v k').2.2
  --> p : cl (bI b u) (bJ b u) = b % 4;  q : cl (bI c v) (bJ c v) = c % 4
  by_cases e : b%4 = c%4
  --> e : b % 4 = c % 4
  · unfold sgn; /-> ⊢ x b u * (x c v * (… + (if c < 4 then 1 else -1) * …) + (if b < 4 then 1 else -1) * (x c v * (… + (if c < 4 then 1 else -1) * …))) = 0 -/ split_ifs <;> first | omega | ring
  --> e : ¬b % 4 = c % 4
  · rw [z, z]; ring; rw [clc (bJ _ _)]; omega; /-> ⊢ cl (bI b u) (bJ b u) ≠ cl (bI c v) (bJ c v) -/ omega
lemma ex8m (m : ℕ × ℕ → ℝ) {i} (h : i ∈ PP) : m i = ex8 (fun b u => nu (bI b u) (bJ b u) * (m (bI b u, bJ b u) + sgn b * m (bJ b u, bI b u))) i := by
  have C (g : ℕ → ℕ → ℝ) {e p q} (he : e < 2) (a : p < nP) (b : q < nP) : ∑ k ∈ range 4, ∑ u ∈ range (bd (4*e+k)), g (bI (4*e+k) u) (bJ (4*e+k) u) * (if bI (4*e+k) u = p ∧ bJ (4*e+k) u = q then 1 else 0) = g p q * if q+e ≤ p then 1 else 0 := by
    have := congrArg (Nat.cast (R := ℝ)) ((fct H 18) e he p a q b); push_cast at this
    --> this : (∑ x ∈ range 4, ∑ x_1 ∈ range (bd (4 * e + x)), if bI (4 * e + x) x_1 = p ∧ bJ (4 * e + x) x_1 = q then 1 else 0) = if q + e ≤ p then 1 else 0
    rw [← this]; simp only [mul_sum]; scg; /-> x✝² : x✝³ ∈ range 4;  x✝ : x✝¹ ∈ range (bd (4 * e + x✝³))  ⊢ (g (bI (4 * e + x✝³) x✝¹) (bJ (4 * e + x✝³) x✝¹) * if bI (4 * e + x✝³) x✝¹ = p ∧ bJ (4 * e + x✝³) x✝¹ = q then 1 else 0) = g p q * if bI (4 * e + x✝³) x✝¹ = p ∧ bJ (4 * e + x✝³) x✝¹ = q then 1 else 0 -/ split_ifs with z <;> simp [z]
  obtain ⟨p,q⟩ := i; simp [PP] at h
  --> p q : ℕ;  h : p < nP ∧ q < nP
  --> ⊢ m (p, q) = ex8 (fun b u => nu (bI b u) (bJ b u) * (m (bI b u, bJ b u) + sgn b * m (bJ b u, bI b u))) (p, q)
  let g (e p q) := nu p q * (m (p,q) + sgn (4*e) * m (q,p))
  rw [ex8, sum_mul' 2 4, sum_congr rfl (g := fun e => g e p q * (if q+e ≤ p then 1 else 0) + sgn (4*e) * (g e q p * if p+e ≤ q then 1 else 0))]
  --> ⊢ m (p, q) = ∑ e ∈ range 2, ((g e p q * if q + e ≤ p then 1 else 0) + sgn (4 * e) * (g e q p * if p + e ≤ q then 1 else 0))
  · simp only [sum_range_succ, sum_range_zero, g, nu, sgn]; norm_num; clear C H; grind
  intro e he; rw [mem_range] at he
  --> e : ℕ;  he : e < 2  ⊢ (long)
  rw [← C (g e) he h.1 h.2, ← C (g e) he h.2 h.1]; simp only [mul_sum, ← sum_add_distrib]
  refine sum_congr rfl fun k hk => sum_congr rfl fun u _ => ?_
  --> k : ℕ;  hk : k ∈ range 4;  u : ℕ;  x✝ : u ∈ range (bd (4 * e + k))  ⊢ (long)
  have : sgn (4*e+k) = sgn (4*e) := if_congr (by simp at hk; omega) rfl rfl
  simp only [g, this, Prod.mk.injEq, and_comm (a := bJ _ _ = p)]; ring
omit H in
lemma eris (b p q r s) : eri b p q r s = eri b q p s r := by simp only [eri, qi, clc q p, clc s r, tris (tri (fid q _) _)]
omit H in
lemma erit (b p q r s) : eri b p q r s = eri b r s p q := by simp only [eri, qi, eq_comm (a := cl r s), tris (fid r _) (fid p _), tris (fid s _) (fid q _)]
lemma bazley (v : Space × Space → ℝ) (bv : BI v) : ∑ i ∈ PP, ∑ j ∈ PP, ip (t2 (pq i.1) (pq i.2)) v * YS i.1 i.2 j.1 j.2 * ip (t2 (pq j.1) (pq j.2)) v ≤ ∫ z, (GS 11 ‖z.1-z.2‖)⁻¹ * v z^2 := by
  let f (i : ℕ × ℕ) := t2 (pq i.1) (pq i.2)
  let m (i) := ip (f i) v
  let w (b u) := m (bI b u, bJ b u) + sgn b * m (bJ b u, bI b u)
  have ys (a b c d) : YS a b c d = YS b a d c := add_comm _ _
  have yt (a b c d) : YS a b c d = YS c d a b := by
    simp only [YS, Y0, ZZs H _ a c, ZZs H _ b c, ZZs H _ a b, ZZs H _ b d, ZZs H _ a d, ZZs H _ b a]; /-> ⊢ ZZ 0 c a b d - ZZ 1 c a b d - 2 * ZZ 1 d a b c + ZZ 2 c d a b + (ZZ 0 d b a c - ZZ 1 d b a c - 2 * ZZ 1 c b a d + ZZ 2 d c b a) = ZZ 0 d b a c - ZZ 1 d b a c - 2 * ZZ 1 d a b c + ZZ 2 c d a b + (ZZ 0 c a b d - ZZ 1 c a b d - 2 * ZZ 1 c b a d + ZZ 2 d c b a) -/ ring
  have B (b) (h : b ∈ range 8) := invb (n := bd b) (R := fun u v => RB u b v) (Y := fun u v => YB u b v) (e := 1e-60) (by norm_num)
    (fun i p j q => by simp only [RB,p,q]; /-> b : ℕ;  h : b ∈ range 8;  i : ℕ;  p : i < bd b;  j : ℕ;  q : j < bd b  ⊢ (if True ∧ True then 2 * (eri 0 (bI b i) (bJ b i) (bI b j) (bJ b j) + sgn b * eri 0 (bI b i) (bJ b i) (bJ b j) (bI b j)) else 0) = if True ∧ True then 2 * (eri 0 (bI b j) (bJ b j) (bI b i) (bJ b i) + sgn b * eri 0 (bI b j) (bJ b j) (bJ b i) (bI b i)) else 0 -/ rw [erit, erit 0 (bI b i), eris 0 (bJ b j)])
    (fun i p j q => by simp only [YB,p,q]; rw [yt, yt (bI b i), ys (bJ b j), mul_comm (nu _ _) (nu _ _)]) (by
      --> b : ℕ;  h : b ∈ range 8
      --> ⊢ psd (bd b) fun u v => if v ≤ u then two u v * (RB u b v - ∑ w ∈ range (bd b), RB u b w * ∑ z ∈ range (bd b), YB w b z * RB v b z - if u = v then 1e-60 else 0) else 0
      have := (fct H 19) (b/4) (by simp at h; omega) (b%4) (by omega); rw [Nat.div_add_mod] at this
      --> this : psd (bd b) fun u v => RR b u v
      refine Pos.of this fun u p v q => ?_
      --> bv : BI v✝;  u : ℕ;  p : u ∈ range (bd b);  v : ℕ;  q : v ∈ range (bd b)
      --> ⊢ (if v ≤ u then … else 0) = RR b u v
      rw [RR, sum_congr rfl (f := fun w => RB u b w * RY v b w) fun w k => by rw [RY, if_pos ⟨mem_range.1 q, mem_range.1 k⟩]]) (w b)
  --> B : ∀ b ∈ range 8, ∃ x, ∑ u ∈ range (bd b), ∑ v ∈ range (bd b), w b u * YB u b v * w b v + ∑ u ∈ range (bd b), ∑ v ∈ range (bd b), x u * RB u b v * x v ≤ 2 * ∑ u ∈ range (bd b), x u * w b u
  choose! x hx using B
  --> x : ℕ → ℕ → ℝ
  --> hx : ∀ b ∈ range 8, ∑ u ∈ range (bd b), ∑ v ∈ range (bd b), w b u * YB u b v * w b v + ∑ u ∈ range (bd b), ∑ v ∈ range (bd b), x b u * RB u b v * x b v ≤ 2 * ∑ u ∈ range (bd b), x b u * w b u
  have L := sum_le_sum hx
  --> L : ∑ i ∈ range 8, (∑ u ∈ range (bd i), ∑ v ∈ range (bd i), w i u * YB u i v * w i v + ∑ u ∈ range (bd i), ∑ v ∈ range (bd i), x i u * RB u i v * x i v) ≤ ∑ i ∈ range 8, 2 * ∑ u ∈ range (bd i), x i u * w i u
  rw [sum_add_distrib, ← mul_sum, ← ex8s H x m] at L
  --> L : ∑ x ∈ range 8, ∑ u ∈ range (bd x), ∑ v ∈ range (bd x), w x u * YB u x v * w x v + ∑ x_1 ∈ range 8, ∑ u ∈ range (bd x_1), ∑ v ∈ range (bd x_1), x x_1 u * RB u x_1 v * x x_1 v ≤ 2 * ∑ i ∈ PP, ex8 x i * m i
  have K := ((HI.sum PP fun i _ => (((pqb H i.1).t2 (pqb H i.2)).h bv).cm (ex8 x i)).cm 2).le (((Rib H).rad.mi bv.sq).hi.add
    (HI.sum PP (f := fun i z => ∑ j ∈ PP, ex8 x i * f i z * (ex8 x j * f j z) * rad (GS 11) z) fun i p => HI.sum PP (a := fun j => ex8 x i * eri 0 i.1 i.2 j.1 j.2 * ex8 x j) fun j q => by
      --> i : ℕ × ℕ;  p : i ∈ PP;  j : ℕ × ℕ;  q : j ∈ PP
      --> ⊢ HI (fun z => ex8 x i * f i z * (ex8 x j * f j z) * rad (GS 11) z) (ex8 x i * eri 0 i.1 i.2 j.1 j.2 * ex8 x j)
      simp only [PP, mem_product, mem_range] at p q
      --> p : i.1 < nP ∧ i.2 < nP;  q : j.1 < nP ∧ j.2 < nP
      exact ((erii H (b := 0) two_pos p.1 p.2 q.1 q.2).cm (ex8 x i * ex8 x j)).of (fun z => by simp [f,pq,p,q,bsel,lst]; ring) (by simp [bsel]; ring))) fun z => by
      --> z : Space × Space
      --> ⊢ 2 * ∑ i ∈ PP, ex8 x i * (t2 (pq i.1) (pq i.2) z * v z) ≤ rad (fun r => (GS 11 r)⁻¹) z * v z ^ 2 + ∑ i ∈ PP, ∑ j ∈ PP, ex8 x i * f i z * (ex8 x j * f j z) * rad (GS 11) z
      simp only [← sum_mul _ _ (rad _ _)]; rw [← sum_mul_sum]; simp only [← mul_assoc (ex8 _ _), ← sum_mul, f, rad]
      --> ⊢ 2 * ((∑ i ∈ PP, ex8 x i * t2 (pq i.1) (pq i.2) z) * v z) ≤ (GS 11 ‖z.1 - z.2‖)⁻¹ * v z ^ 2 + ((∑ x_1 ∈ PP, ex8 x x_1 * t2 (pq x_1.1) (pq x_1.2) z) * ∑ x_1 ∈ PP, ex8 x x_1 * t2 (pq x_1.1) (pq x_1.2) z) * GS 11 ‖z.1 - z.2‖
      have := Rp H ‖z.1-z.2‖
      --> this : 0 < GS 11 ‖z.1 - z.2‖
      generalize GS 11 _ = r at *; generalize Finset.sum (M := ℝ) PP _ = s; field_simp; /-> r : ℝ;  this : 0 < r;  s : ℝ  ⊢ 2 * s * v z * r ≤ v z ^ 2 + s ^ 2 * r ^ 2 -/ nlinarith [sq_nonneg (s*r-v z)]
  --> K : 2 * ∑ i ∈ PP, ex8 x i * ip (t2 (pq i.1) (pq i.2)) v ≤ (∫ (x : Space × Space), rad (fun r => (GS 11 r)⁻¹) x * v x ^ 2) + ∑ i ∈ PP, ∑ i_1 ∈ PP, ex8 x i * eri 0 i.1 i.2 i_1.1 i_1.2 * ex8 x i_1
  rw [ex8q H x _ (eris 0) fun _ _ _ _ h => if_neg h] at K
  --> K : … ≤ … + ∑ b ∈ range 8, ∑ u ∈ range (bd b), ∑ v ∈ range (bd b), x b u * s8 (eri 0) b u v * x b v
  have k {a b c d e f : ℝ} (L : a+b ≤ c) (K : c ≤ d+e) (p : f = a) (q : b = e) : f ≤ d := by linarith
  refine k L K ?_ ?_
  --> ⊢ … = ∑ x ∈ range 8, ∑ u ∈ range (bd x), ∑ v ∈ range (bd x), w x u * YB u x v * w x v
  · refine (sum_congr rfl fun i p => sum_congr rfl fun j q => congrArg₂ (· * YS i.1 i.2 j.1 j.2 * ·) (ex8m H m p) (ex8m H m q)).trans ?_
    --> ⊢ ∑ i ∈ PP, ∑ j ∈ PP, ex8 (fun b u => nu (bI b u) (bJ b u) * (m (bI b u, bJ b u) + sgn b * m (bJ b u, bI b u))) i * YS i.1 i.2 j.1 j.2 * ex8 (fun b u => nu (bI b u) (bJ b u) * (m (bI b u, bJ b u) + sgn b * m (bJ b u, bI b u))) j = …
    rw [ex8q H _ _ ys fun a b c d h => by
      --> a b c d : ℕ;  h : cl a b ≠ cl c d  ⊢ YS a b c d = 0
      simp only [YS,Y0,ZZ]; iterate 8 rw [if_neg (by clear * - h; unfold cl at *; omega)]
      --> ⊢ 0 - 0 - 2 * 0 + 0 + (0 - 0 - 2 * 0 + 0) = 0
      ring]
    --> ⊢ ∑ b ∈ range 8, ∑ u ∈ range (bd b), ∑ v ∈ range (bd b), … * s8 YS b u v * (nu (bI b v) (bJ b v) * (m (bI b v, bJ b v) + sgn b * m (bJ b v, bI b v))) = …
    scg; rw [YB, if_pos ⟨mem_range.1 ‹_›, mem_range.1 ‹_›⟩]; simp only [s8,w]; /-> x✝⁵ : ℕ;  x✝⁴ : x✝⁵ ∈ range 8;  x✝³ : ℕ;  x✝² : x✝³ ∈ range (bd x✝⁵);  x✝¹ : ℕ;  x✝ : x✝¹ ∈ range (bd x✝⁵)  ⊢ (long) -/ ring
  --> ⊢ ∑ x_1 ∈ range 8, ∑ u ∈ range (bd x_1), ∑ v ∈ range (bd x_1), x x_1 u * RB u x_1 v * x x_1 v = ∑ b ∈ range 8, ∑ u ∈ range (bd b), ∑ v ∈ range (bd b), x b u * s8 (eri 0) b u v * x b v
  · scg; rw [RB, if_pos ⟨mem_range.1 ‹_›, mem_range.1 ‹_›⟩]; /-> x✝⁵ : ℕ;  x✝⁴ : x✝⁵ ∈ range 8;  x✝³ : ℕ;  x✝² : x✝³ ∈ range (bd x✝⁵);  x✝¹ : ℕ;  x✝ : x✝¹ ∈ range (bd x✝⁵)  ⊢ x x✝⁵ x✝³ * (2 * (eri 0 (bI x✝⁵ x✝³) (bJ x✝⁵ x✝³) (bI x✝⁵ x✝¹) (bJ x✝⁵ x✝¹) + sgn x✝⁵ * eri 0 (bI x✝⁵ x✝³) (bJ x✝⁵ x✝³) (bJ x✝⁵ x✝¹) (bI x✝⁵ x✝¹))) * x x✝⁵ x✝¹ = x x✝⁵ x✝³ * s8 (eri 0) x✝⁵ x✝³ x✝¹ * x x✝⁵ x✝¹ -/ rfl
end Numerics
end
noncomputable section
open MeasureTheory Finset Real
namespace Numerics
lemma enucE : nuclearRepulsion nuclei = enuc := by
  have h (a b : ℝ) : ‖(!₂[0,0,a] : Space) - !₂[0,0,b]‖ = |a-b| := by rw [← sqrt_sq_eq_abs, ← axn, sqrt_sq (norm_nonneg _)]; /-> ⊢ ‖!₂[0, 0, a] - !₂[0, 0, b]‖ = ‖ax a - ax b‖ -/ rfl
  simp only [nuclearRepulsion, nuclei, List.map, h]; /-> ⊢ [3 * 8 / |-4.72 - -1.442|, 3 * 13 / |-4.72 - 1.626|, 3 * 1 / |-4.72 - 4.554|].sum + ([8 * 13 / |-1.442 - 1.626|, 8 * 1 / |-1.442 - 4.554|].sum + ([13 * 1 / |1.626 - 4.554|].sum + ([].sum + 0))) = enuc -/ norm_num [enuc, sum_range_succ, ZN, RN]
lemma ZNp (A) : 0 ≤ ZN A := by unfold ZN; /-> ⊢ 0 ≤ ↑(if A = 0 then 3 else if A = 1 then 8 else if A = 2 then 13 else 1) -/ split_ifs <;> norm_num
def mkM (t C : ℝ) {V : ℝ → ℝ} {G : ℕ → ℝ → ℝ} (v : BM V) (g : ∀ A ∈ range 4, BM (G A)) : Md :=
  ⟨t, fun x => -∑ A ∈ range 4, ZN A * G A ‖x - ax (RN A)‖, V, enuc - C, (BM.sum fun A h => (BM.const _).mul ((g A h).comp (by fun_prop))).neg, v⟩
def rawE {N} (t : ℝ) (V : ℝ → ℝ) (G : ℕ → ℝ → ℝ) (ψ : (Fin N → Space) → ℝ) :=
  ∑ i, (t * Ti i ψ + (∑ j ∈ Iio i, (∫ x, V ‖x i - x j‖ * ψ x^2) - ∑ A ∈ range 4, ZN A * ∫ x, G A ‖x i - ax (RN A)‖ * ψ x^2))
section
variable {N : ℕ} {ψ : (Fin N → Space) → ℝ} (c : ContDiff ℝ (⊤:ℕ∞) ψ) (s : HasCompactSupport ψ) (o : ∫ x, ψ x^2 = 1)
include c s o
lemma mkE (t C) {V : ℝ → ℝ} {G : ℕ → ℝ → ℝ} (v : BM V) (g : ∀ A ∈ range 4, BM (G A)) : (mkM t C v g).E ψ = rawE t V G ψ + (enuc-C)*1 := by
  unfold Md.E rawE
  --> ⊢ ∫ (x : Fin N → Space), (mkM t C v g).den ψ x = ∑ i, (t * Ti i ψ + ((∑ j < i, ∫ (x : Fin N → Space), V ‖x i - x j‖ * ψ x ^ 2) - ∑ A ∈ range 4, ZN A * ∫ (x : Fin N → Space), G A ‖x i - ax (RN A)‖ * ψ x ^ 2)) + (enuc - C) * 1
  refine ((HI.sum univ fun i _ => (((GN.cs c s).ti i).cm t).add ((HI.sum _ fun j h => (cbm c s (relE (mem_Iio.1 h).ne) v).hi).sub
    (.sum _ fun A h => (cbm c s (relN i (ax (RN A))) (g A h)).hi.cm (ZN A)))).add ((HI.mk (GN.cs c s).b.sq.i o).cm (enuc-C))).eq fun x => ?_
  --> x : Fin N → Space
  --> ⊢ (mkM t C v g).den ψ x = ∑ i, (t * ∑ k, pd i k ψ x ^ 2 + (∑ i_1 < i, V ‖x i - x i_1‖ * ψ x ^ 2 - ∑ i_1 ∈ range 4, ZN i_1 * (G i_1 ‖x i - ax (RN i_1)‖ * ψ x ^ 2))) + (enuc - C) * ψ x ^ 2
  · unfold Md.den Md.pot mkM; simp only [ ← mul_assoc (ZN _), sum_add_distrib, sum_sub_distrib, sum_neg_distrib, ← sum_mul, ← mul_sum]; /-> ⊢ t * ∑ i, ∑ k, pd i k ψ x ^ 2 + (∑ x_1, ∑ x_2 < x_1, V ‖x x_1 - x x_2‖ + -∑ x_1, ∑ A ∈ range 4, ZN A * G A ‖x x_1 - ax (RN A)‖ + (enuc - C)) * ψ x ^ 2 = t * ∑ i, ∑ k, pd i k ψ x ^ 2 + ((∑ i, ∑ i_1 < i, V ‖x i - x i_1‖) * ψ x ^ 2 - (∑ i, ∑ i_1 ∈ range 4, ZN i_1 * G i_1 ‖x i - ax (RN i_1)‖) * ψ x ^ 2) + (enuc - C) * ψ x ^ 2 -/ ring
lemma trueE (u P) : ((molecule N u nuclei).restrict P).energy ψ = rawE (1/2) (1/·) (fun _ r => 1/r) ψ + enuc*1 :=
  ((HI.sum univ fun i _ => (((GN.cs c s).ti i).cm (1/2)).add ((HI.sum _ fun j h => cint c s (relE (mem_Iio.1 h).ne)).sub
    (.sum (range 4) fun A h => (cint c s (relN i (ax (RN A)))).cm (ZN A)))).add ((HI.mk (GN.cs c s).b.sq.i o).cm _)).eq fun x => by
      --> ⊢ kinetic ((molecule N u nuclei).restrict P).mass ψ x + ((molecule N u nuclei).restrict P).potential x * ψ x ^ 2 = ∑ i, (1 / 2 * ∑ k, pd i k ψ x ^ 2 + (∑ i_1 < i, 1 / ‖x i - x i_1‖ * ψ x ^ 2 - ∑ i_1 ∈ range 4, ZN i_1 * (1 / ‖x i - ax (RN i_1)‖ * ψ x ^ 2))) + enuc * ψ x ^ 2
      have e (y : Space) : (nuclei.map fun n => n.1/‖y-n.2‖).sum = ∑ A ∈ range 4, ZN A * (1/‖y-ax (RN A)‖) := by
        simp [nuclei, sum_range_succ, ZN, RN, ax]; /-> ⊢ 3 / ‖y - !₂[0, 0, -4.72]‖ + (8 / ‖y - !₂[0, 0, -1.442]‖ + (13 / ‖y - !₂[0, 0, 1.626]‖ + ‖y - !₂[0, 0, 4.554]‖⁻¹)) = 3 * ‖y - !₂[0, 0, -4.72]‖⁻¹ + 8 * ‖y - !₂[0, 0, -1.442]‖⁻¹ + 13 * ‖y - !₂[0, 0, 1.626]‖⁻¹ + ‖y - !₂[0, 0, 4.554]‖⁻¹ -/ ring
      simp only [Particles.restrict, molecule, kinetic, coulomb, e, enucE, pd, ee, ← mul_assoc (ZN _), sum_add_distrib, sum_sub_distrib, ← sum_mul, ← mul_sum, ← sum_div]; ring
end
def JL (k : ℕ) (x : Space) := ∑ t ∈ range (gn (4+k)), uw2 (4+k) t * G3 (ua2 (4+k) t) (ax (uc2 (4+k) t)) x
variable (H : Facts)
include H
def ML := mkM tk elow (lo9 H).1 fun A h => (upl H (mem_range.1 h)).1
def MU (E : ℝ) := mkM tu E (upl H (l := 2) (by omega)).1 (G := fun _ r => GS 10 r - gc 10) fun _ _ => (lo7 H).1
def cN := 24 * ∑ A ∈ range 4, ZN A * gc A + 276 * gc 12 + ∑ k ∈ range 6, ons k
def M2 : Md := ⟨tk, fun x => UU x + kap + k3, fun r => (GS 11 r)⁻¹, enuc - elow - cN - 24*(kap+k3), ((UUb H).add (.const _)).add (.const _), Rib H⟩
lemma onsager {k} (h : k < 6) (x : Fin 24 → Space) : ∑ i, JL k (x i) ≤ ∑ i, ∑ j ∈ Iio i, gw 12 k * exp (-ga 12 k * ‖x i - x j‖^2) + ons k := by
  obtain ⟨a,w,b⟩ := (fct H 4).2.2.2 k h
  --> a : 0 < ga 12 k;  w : 0 < gw 12 k;  b : ∀ t < gn (4 + k), 0 < ga (4 + k) t
  simp only [← mem_range] at b
  --> b : ∀ t ∈ range (gn (4 + k)), 0 < ga (4 + k) t
  have a2 : 0 < 2*ga 12 k := by positivity
  have v : 0 < vol (4*ga 12 k) := by unfold vol; /-> ⊢ 0 < √(π / (4 * ga 12 k)) ^ 3 -/ positivity
  have A := HI.sum univ fun i _ => .sum univ fun j _ => G3h (add_pos a2 a2) (x i) (x j)
  --> A : HI (fun x_1 => ∑ i, ∑ i_1, G3 (2 * ga 12 k) (x i) x_1 * G3 (2 * ga 12 k) (x i_1) x_1) (∑ i, ∑ i_1, ovl (2 * ga 12 k) (2 * ga 12 k) (‖x i - x i_1‖ ^ 2))
  have B := HI.sum univ fun i _ => .sum _ fun t m => (G3h (add_pos a2 (b t m)) (x i) (ax (srz t))).cm (gw (4+k) t)
  --> B : HI (fun x_1 => ∑ i, ∑ i_1 ∈ range (gn (4 + k)), gw (4 + k) i_1 * (G3 (2 * ga 12 k) (x i) x_1 * G3 (ga (4 + k) i_1) (ax (srz i_1)) x_1)) (∑ i, ∑ i_1 ∈ range (gn (4 + k)), gw (4 + k) i_1 * ovl (2 * ga 12 k) (ga (4 + k) i_1) (‖x i - ax (srz i_1)‖ ^ 2))
  have C := HI.sum _ fun s n => .sum _ fun t m => (G3h (add_pos (b s n) (b t m)) (ax (srz s)) (ax (srz t))).cm (gw (4+k) s * gw (4+k) t)
  --> C : HI (fun x => ∑ i ∈ range (gn (4 + k)), ∑ i_1 ∈ range (gn (4 + k)), gw (4 + k) i * gw (4 + k) i_1 * (G3 (ga (4 + k) i) (ax (srz i)) x * G3 (ga (4 + k) i_1) (ax (srz i_1)) x)) (∑ i ∈ range (gn (4 + k)), ∑ i_1 ∈ range (gn (4 + k)), gw (4 + k) i * gw (4 + k) i_1 * ovl (ga (4 + k) i) (ga (4 + k) i_1) (‖ax (srz i) - ax (srz i_1)‖ ^ 2))
  have P := ((A.sub (B.cm 2)).add C).pos fun z => by
    --> z : Space
    --> ⊢ 0 ≤ ∑ i, ∑ i_1, G3 (2 * ga 12 k) (x i) z * G3 (2 * ga 12 k) (x i_1) z - 2 * ∑ i, ∑ i_1 ∈ range (gn (4 + k)), gw (4 + k) i_1 * (G3 (2 * ga 12 k) (x i) z * G3 (ga (4 + k) i_1) (ax (srz i_1)) z) + ∑ i ∈ range (gn (4 + k)), ∑ i_1 ∈ range (gn (4 + k)), gw (4 + k) i * gw (4 + k) i_1 * (G3 (ga (4 + k) i) (ax (srz i)) z * G3 (ga (4 + k) i_1) (ax (srz i_1)) z)
    refine (sq_nonneg (∑ i, G3 (2*ga 12 k) (x i) z - ∑ t ∈ range (gn (4+k)), gw (4+k) t * G3 (ga (4+k) t) (ax (srz t)) z)).trans_eq ?_
    --> ⊢ (∑ i, G3 (2 * ga 12 k) (x i) z - ∑ t ∈ range (gn (4 + k)), gw (4 + k) t * G3 (ga (4 + k) t) (ax (srz t)) z) ^ 2 = …
    rw [sub_sq, sq, sq, mul_assoc]; simp only [sum_mul_sum]; /-> ⊢ ∑ i, ∑ j, G3 (2 * ga 12 k) (x i) z * G3 (2 * ga 12 k) (x j) z - 2 * ∑ i, ∑ j ∈ range (gn (4 + k)), G3 (2 * ga 12 k) (x i) z * (gw (4 + k) j * G3 (ga (4 + k) j) (ax (srz j)) z) + ∑ i ∈ range (gn (4 + k)), ∑ j ∈ range (gn (4 + k)), gw (4 + k) i * G3 (ga (4 + k) i) (ax (srz i)) z * (gw (4 + k) j * G3 (ga (4 + k) j) (ax (srz j)) z) = … -/ refine congrArg₂ _ (congrArg _ ?_) ?_ <;> sring
  --> P : 0 ≤ ∑ i, ∑ i_1, ovl (2 * ga 12 k) (2 * ga 12 k) (‖x i - x i_1‖ ^ 2) - 2 * ∑ i, ∑ i_1 ∈ range (gn (4 + k)), gw (4 + k) i_1 * ovl (2 * ga 12 k) (ga (4 + k) i_1) (‖x i - ax (srz i_1)‖ ^ 2) + ∑ i ∈ range (gn (4 + k)), ∑ i_1 ∈ range (gn (4 + k)), gw (4 + k) i * gw (4 + k) i_1 * ovl (ga (4 + k) i) (ga (4 + k) i_1) (‖ax (srz i) - ax (srz i_1)‖ ^ 2)
  have e (d) : ovl (2*ga 12 k) (2*ga 12 k) d = vol (4*ga 12 k) * exp (-ga 12 k * d) := by
    rw [ovl]; congr 2; ring; field_simp; /-> ⊢ -(2 * d) = -((1 + 1) * d) -/ ring
  have j (y) : JL k y = gw 12 k / vol (4*ga 12 k) * ∑ t ∈ range (gn (4+k)), gw (4+k) t * ovl (2*ga 12 k) (ga (4+k) t) (‖y - ax (srz t)‖^2) := by
    simp [JL,uw2,ua2,uc2,ovl,G3]; /-> ⊢ ∑ x ∈ range (gn (4 + k)), gw 12 k / vol (4 * ga 12 k) * gw (4 + k) x * vol (2 * ga 12 k + ga (4 + k) x) * rexp (-(2 * ga 12 k * ga (4 + k) x / (2 * ga 12 k + ga (4 + k) x) * ‖y - ax (srz x)‖ ^ 2)) = gw 12 k / vol (4 * ga 12 k) * ∑ x ∈ range (gn (4 + k)), gw (4 + k) x * (vol (2 * ga 12 k + ga (4 + k) x) * rexp (-(2 * ga 12 k * ga (4 + k) x / (2 * ga 12 k + ga (4 + k) x) * ‖y - ax (srz x)‖ ^ 2))) -/ sring
  rw [halfsum _ fun _ _ => by rw [norm_sub_rev], ons]
  --> ⊢ ∑ i, JL k (x i) ≤ (∑ i, ∑ j, … - ∑ i, gw 12 k * rexp (-ga 12 k * ‖x i - x i‖ ^ 2)) / 2 + gw 12 k * (12 + (∑ s ∈ range (gn (4 + k)), ∑ t ∈ range (gn (4 + k)), gw (4 + k) s * gw (4 + k) t * ovl (ga (4 + k) s) (ga (4 + k) t) ((srz s - srz t) ^ 2)) / vol (4 * ga 12 k) / 2)
  simp only [j, e, axn, ← mul_sum, sub_self, norm_zero, zero_pow two_ne_zero, mul_zero, exp_zero, sum_const, card_univ, Fintype.card_fin, nsmul_eq_mul] at P ⊢
  --> P : 0 ≤ vol (4 * ga 12 k) * ∑ i, ∑ i_1, rexp (-ga 12 k * ‖x i - x i_1‖ ^ 2) - … + ∑ x ∈ range (gn (4 + k)), ∑ x_1 ∈ range (gn (4 + k)), gw (4 + k) x * gw (4 + k) x_1 * ovl (ga (4 + k) x) (ga (4 + k) x_1) ((srz x - srz x_1) ^ 2)
  --> ⊢ gw 12 k / vol (4 * ga 12 k) * ∑ i, ∑ t ∈ range (gn (4 + k)), gw (4 + k) t * ovl (2 * ga 12 k) (ga (4 + k) t) (‖x i - ax (srz t)‖ ^ 2) ≤ (gw 12 k * ∑ i, ∑ i_1, rexp (-ga 12 k * ‖x i - x i_1‖ ^ 2) - gw 12 k * (↑24 * 1)) / 2 + …
  have k {v w A B C : ℝ} (a : 0 < v) (b : 0 < w) (P : 0 ≤ v*A-2*B+C) : w/v*B ≤ (w*A-w*24)/2+w*(12+C/v/2) := by field_simp; /-> ⊢ B * 2 ≤ v * (A - 24) + (v * 2 * 12 + C) -/ linarith
  exact (k v w P).trans_eq (by push_cast; ring)
lemma potle (x : Fin 24 → Space) : (M2 H).pot x ≤ (ML H).pot x := by
  have U (y) : UU y = -∑ A ∈ range 4, ZN A * GS A ‖y - ax (RN A)‖ + ∑ k ∈ range 6, JL k y := by
    rw [UU, nU, sum_mul', sum_congr rfl (g := fun l => ∑ t ∈ range (gn l), uw2 l t * G3 (ua2 l t) (ax (uc2 l t)) y), sum_range_add _ 4 6]
    --> ⊢ ∑ x ∈ range 4, ∑ t ∈ range (gn x), uw2 x t * G3 (ua2 x t) (ax (uc2 x t)) y + ∑ x ∈ range 6, ∑ t ∈ range (gn (4 + x)), uw2 (4 + x) t * G3 (ua2 (4 + x) t) (ax (uc2 (4 + x) t)) y = …
    · congr 1; rw [← sum_neg_distrib]; refine sum_congr rfl fun A h => ?_
      --> A : ℕ;  h : A ∈ range 4
      --> ⊢ ∑ t ∈ range (gn A), uw2 A t * G3 (ua2 A t) (ax (uc2 A t)) y = -(ZN A * GS A ‖y - ax (RN A)‖)
      simp only [uw2,ua2,uc2,mem_range.1 h,if_true,GS,G3]; /-> ⊢ ∑ x ∈ range (gn A), -ZN A * gw A x * rexp (-ga A x * ‖y - ax (RN A)‖ ^ 2) = -(ZN A * ∑ t ∈ range (gn A), gw A t * rexp (-ga A t * ‖y - ax (RN A)‖ ^ 2)) -/ sring
    --> ⊢ ∀ x ∈ range 10, ∑ j ∈ range 40, uw (40 * x + j) * G3 (ua (40 * x + j)) (ax (uc (40 * x + j))) y = ∑ t ∈ range (gn x), uw2 x t * G3 (ua2 x t) (ax (uc2 x t)) y
    intro l h; have := (fct H 4).2.1 l (mem_range.1 h)
    --> l : ℕ;  h : l ∈ range 10;  this : gn l ≤ 40
    --> ⊢ ∑ j ∈ range 40, uw (40 * l + j) * G3 (ua (40 * l + j)) (ax (uc (40 * l + j))) y = ∑ t ∈ range (gn l), uw2 l t * G3 (ua2 l t) (ax (uc2 l t)) y
    rw [show range (gn l) = (range 40).filter (· < gn l) by ext; simp; omega, sum_filter]; refine sum_congr rfl fun t k => ?_
    --> t : ℕ;  k : t ∈ range 40
    --> ⊢ uw (40 * l + t) * G3 (ua (40 * l + t)) (ax (uc (40 * l + t))) y = if t < gn l then … else 0
    rw [mem_range] at k; /-> k : t < 40 -/ simp only [uw,ua,uc, show (40*l+t)/40 = l by omega, show (40*l+t)%40 = t by omega, ite_mul, zero_mul]
  have O := sum_le_sum fun k h => onsager H (mem_range.1 h) x
  --> O : ∑ i ∈ range 6, ∑ i_1, JL i (x i_1) ≤ ∑ i ∈ range 6, (∑ i_1, ∑ j < i_1, gw 12 i * rexp (-ga 12 i * ‖x i_1 - x j‖ ^ 2) + ons i)
  rw [sum_comm, sum_add_distrib, sum_comm (s := range 6), sum_congr rfl fun i _ => sum_comm (s := range 6) (t := Iio i)] at O
  --> O : ∑ y, ∑ x_1 ∈ range 6, JL x_1 (x y) ≤ ∑ i, ∑ y < i, ∑ x_1 ∈ range 6, gw 12 x_1 * rexp (-ga 12 x_1 * ‖x i - x y‖ ^ 2) + ∑ x ∈ range 6, ons x
  have G (r) : GS 12 r = _ := congrArg (fun n => ∑ t ∈ range n, gw 12 t * exp (-ga 12 t*r^2)) (fct H 4).1
  --> G : ∀ (r : ℝ), GS 12 r = ∑ t ∈ range 6, gw 12 t * rexp (-ga 12 t * r ^ 2)
  have c : ∑ i : Fin 24, ∑ j ∈ Iio i, gc 12 = 276 * gc 12 := by rw [halfsum _ fun _ _ => rfl]; simp; /-> ⊢ (24 * (24 * gc 12) - 24 * gc 12) / 2 = 276 * gc 12 -/ ring
  simp only [Md.pot, M2, ML, mkM, U, G, mul_add, sum_add_distrib, sum_sub_distrib, sum_neg_distrib, c, cN]
  simp only [sum_const, card_univ, Fintype.card_fin, nsmul_eq_mul]; push_cast; linarith
lemma M2R {n} (e : n = 22) (F : (Fin (n+2) → XS) → ℝ) (a : Anti F) (g : ∀ s, GN (sp F s)) (cs : ∀ s, HasCompactSupport (sp F s)) : 0 ≤ (M2 H).R F := by
  have h : Fm F := ⟨(spH fun s => (g s).b).1, a⟩
  have A := lift1 h g cs tk (M2 H).u (PP.disjSum (range nO)) (Sum.elim (fun i => -B1 i.1 i.2) fun _ => 1)
    (p := Sum.elim (fun i => pq i.1) fun a => FF 0 (nP+a)) (q := Sum.elim (fun i => pq i.2) fun a => FF 0 (nP+a))
    (fun i _ => by cases i; exacts [pqb H _, FFb H _ _]) (fun i _ => by cases i; exacts [pqb H _, FFb H _ _]) fun v g => by
      --> v : Space → ℝ;  g : Gd v
      --> ⊢ 0 ≤ (tk * KE v v + ∫ (x : Space), (M2 H).U x * v x ^ 2) + ∑ i ∈ PP.disjSum (range nO), Sum.elim (fun i => -B1 i.1 i.2) (fun x => 1) i * (ip (Sum.elim (fun i => pq i.1) (fun a => FF 0 (nP + a)) i) v * ip (Sum.elim (fun i => pq i.2) (fun a => FF 0 (nP + a)) i) v)
      have := onebody H g
      --> this : ∑ a ∈ range nP, ∑ b ∈ range nP, ip (ph a) v * B1 a b * ip (ph b) v ≤ qf tk (fun x => UU x + kap + k3) v + ∑ a ∈ range nO, ip (FF 0 (nP + a)) v ^ 2
      rw [sum_disjSum, PP, sum_product, sum_congr rfl fun a h => sum_congr (s₁ := range nP) rfl (g := fun b => -(ip (ph a) v * B1 a b * ip (ph b) v)) fun b k => by
        --> a : ℕ;  h : a ∈ range nP;  b : ℕ;  k : b ∈ range nP
        --> ⊢ Sum.elim (fun i => -B1 i.1 i.2) (fun x => 1) (Sum.inl (a, b)) * (ip (Sum.elim (fun i => pq i.1) (fun a => FF 0 (nP + a)) (Sum.inl (a, b))) v * ip (Sum.elim (fun i => pq i.2) (fun a => FF 0 (nP + a)) (Sum.inl (a, b))) v) = -(ip (ph a) v * B1 a b * ip (ph b) v)
        simp [pq, mem_range.1 h, mem_range.1 k]; /-> ⊢ B1 a b * (ip (ph a) v * ip (ph b) v) = ip (ph a) v * B1 a b * ip (ph b) v -/ ring]
      --> ⊢ 0 ≤ … + (∑ a ∈ range nP, ∑ b ∈ range nP, -(ip (ph a) v * B1 a b * ip (ph b) v) + ∑ x ∈ range nO, Sum.elim (fun i => -B1 i.1 i.2) (fun x => 1) (Sum.inr x) * (ip (Sum.elim (fun i => pq i.1) (fun a => FF 0 (nP + a)) (Sum.inr x)) v * ip (Sum.elim (fun i => pq i.2) (fun a => FF 0 (nP + a)) (Sum.inr x)) v))
      simp only [sum_neg_distrib, Sum.elim_inr, one_mul, ← sq, M2, qf] at this ⊢; /-> this : … ≤ (tk * KE v v + ∫ (x : Space), (UU x + kap + k3) * v x ^ 2) + …  ⊢ 0 ≤ (tk * KE v v + ∫ (x : Space), (UU x + kap + k3) * v x ^ 2) + (-∑ x ∈ range nP, ∑ x_1 ∈ range nP, ip (ph x) v * B1 x x_1 * ip (ph x_1) v + ∑ x ∈ range nO, ip (FF 0 (nP + x)) v ^ 2) -/ linarith
  --> A : 0 ≤ one' tk (M2 H).U F + ∑ i ∈ PP.disjSum (range nO), Sum.elim (fun i => -B1 i.1 i.2) (fun x => 1) i * (↑(n + 1).factorial * g1 F (Sum.elim (fun i => pq i.1) (fun a => FF 0 (nP + a)) i) (Sum.elim (fun i => pq i.2) (fun a => FF 0 (nP + a)) i))
  have B := lift2 h (Rib H) PP _ (fun i => pqb H i.1) (fun i => pqb H i.2) (bazley H)
  --> B : ↑n.factorial * ∑ i ∈ PP, ∑ j ∈ PP, YS i.1 i.2 j.1 j.2 * g2 F (pq i.1) (pq i.2) (pq j.1) (pq j.2) ≤ two' (fun r => (GS 11 r)⁻¹) F
  have S := sos H h
  --> S : 0 ≤ B0 * fi' F F + ∑ a ∈ range nP, ∑ b ∈ range nP, B1 a b * g1 F (pq a) (pq b) + (S4 nP fun a b c d => YS a b c d * g2 F (pq a) (pq b) (pq c) (pq d)) / 2
  have P := sum_le_sum (s := range nO) fun a m => (pauli1 h (FFb H 0 (nP+a))).trans_eq (by rw [← doti H (by simpa using m)])
  --> P : ∑ i ∈ range nO, g1 F (FF 0 (nP + i)) (FF 0 (nP + i)) ≤ ∑ i ∈ range nO, 2 * dot 0 (nP + i) 0 (nP + i) * fi' F F
  rw [S4P] at B
  --> B : (↑n.factorial * S4 nP fun a b c d => YS (a, b).1 (a, b).2 (c, d).1 (c, d).2 * g2 F (pq (a, b).1) (pq (a, b).2) (pq (c, d).1) (pq (c, d).2)) ≤ two' (fun r => (GS 11 r)⁻¹) F
  simp only [sum_disjSum, PP, sum_product, Sum.elim_inl, Sum.elim_inr, one_mul, neg_mul, sum_neg_distrib, mul_left_comm (B1 _ _), ← mul_sum, ← sum_mul] at A B P
  --> B : (↑n.factorial * S4 nP fun a b c d => YS a b c d * g2 F (pq a) (pq b) (pq c) (pq d)) ≤ two' (fun r => (GS 11 r)⁻¹) F
  --> A : 0 ≤ one' tk (M2 H).U F + (-(↑(n + 1).factorial * ∑ x ∈ range nP, ∑ x_1 ∈ range nP, B1 x x_1 * g1 F (pq x) (pq x_1)) + ↑(n + 1).factorial * ∑ i ∈ range nO, g1 F (FF 0 (nP + i)) (FF 0 (nP + i)))
  --> P : … ≤ (2 * ∑ i ∈ range nO, dot 0 (nP + i) 0 (nP + i)) * fi' F F
  have N : ip F F = (n+2).factorial * fi' F F := by rw [fi']; /-> ⊢ ip F F = ↑(n + 2).factorial * (ip F F / ↑(n + 2).factorial) -/ field_simp
  have r : (n:ℝ) = 22 := by simp [e]
  have C : (M2 H).C = B0 + 2 * ∑ a ∈ range nO, dot 0 (nP+a) 0 (nP+a) := by simp only [M2, elow, cN]; /-> ⊢ enuc - (enuc - 24 * ∑ A ∈ range 4, ZN A * gc A - 276 * gc 12 - ∑ k ∈ range 6, ons k - B0 - 24 * (kap + k3) - …) - (24 * ∑ A ∈ range 4, ZN A * gc A + 276 * gc 12 + ∑ k ∈ range 6, ons k) - 24 * (kap + k3) = B0 + 2 * ∑ a ∈ range nO, dot 0 (nP + a) 0 (nP + a) -/ ring
  rw [Md.R, N, C]; simp only [Nat.factorial_succ, M2] at A ⊢; push_cast at A ⊢; rw [r] at A ⊢
  --> A : 0 ≤ one' tk (fun x => UU x + kap + k3) F + (-((22 + 1) * ↑n.factorial * …) + (22 + 1) * ↑n.factorial * …)
  --> ⊢ 0 ≤ (22 + 2) * one' tk (fun x => UU x + kap + k3) F + (22 + 2) * (22 + 1) / 2 * two' (fun r => (GS 11 r)⁻¹) F + (B0 + 2 * ∑ a ∈ range nO, dot 0 (nP + a) 0 (nP + a)) * ((22 + 1 + 1) * ((22 + 1) * ↑n.factorial) * fi' F F)
  have f : (0:ℝ) ≤ n.factorial := by positivity
  linarith [mul_nonneg f S, mul_le_mul_of_nonneg_left P f]
lemma lower (u P) : ∀ E ∈ ((molecule 24 u nuclei).restrict P).energy '' {ψ | ((molecule 24 u nuclei).restrict P).IsState ψ}, elow ≤ E := by
  rintro _ ⟨ψ,⟨c,s,p,o⟩,rfl⟩
  --> ψ : (Fin 24 → Space) → ℝ;  c : ContDiff ℝ (↑⊤) ψ;  s : HasCompactSupport ψ
  --> p : ((molecule 24 u nuclei).restrict P).Allowed ψ;  o : ∫ (x : Fin 24 → Space), ψ x ^ 2 = 1
  --> ⊢ elow ≤ ((molecule 24 u nuclei).restrict P).energy ψ
  have A := ((M2 H).lift (M2R H rfl) (up := u) p.1 c s).trans (((M2 H).hi (.cs c s)).le ((ML H).hi (.cs c s)) fun x =>
    add_le_add le_rfl (mul_le_mul_of_nonneg_right (potle H x) (sq_nonneg _)))
  --> A : 0 ≤ (ML H).E ψ
  rw [ML, mkE c s o] at A; rw [trueE c s o]
  --> A : 0 ≤ rawE tk (fun r => (GS 11 r)⁻¹ + GS 12 r - gc 12) (fun A r => GS A r + gc A) ψ + (enuc - elow) * 1
  --> ⊢ elow ≤ rawE (1 / 2) (fun x => 1 / x) (fun x r => 1 / r) ψ + enuc * 1
  suffices rawE tk (fun r => (GS 11 r)⁻¹ + GS 12 r - gc 12) (fun A r => GS A r + gc A) ψ ≤ rawE (1/2) (1/·) (fun _ r => 1/r) ψ by linarith
  --> ⊢ rawE tk (fun r => (GS 11 r)⁻¹ + GS 12 r - gc 12) (fun A r => GS A r + gc A) ψ ≤ …
  refine sum_le_sum fun i _ => ?_
  --> i : Fin 24;  x✝ : i ∈ univ
  --> ⊢ tk * Ti i ψ + ((∑ j < i, ∫ (x : Fin 24 → Space), … ‖x i - x j‖ * ψ x ^ 2) - ∑ A ∈ range 4, ZN A * ∫ (x : Fin 24 → Space), (fun A r => GS A r + gc A) A ‖x i - ax (RN A)‖ * ψ x ^ 2) ≤ 1 / 2 * Ti i ψ + ((∑ j < i, ∫ (x : Fin 24 → Space), (fun x => 1 / x) ‖x i - x j‖ * ψ x ^ 2) - ∑ A ∈ range 4, ZN A * ∫ (x : Fin 24 → Space), (fun x r => 1 / r) A ‖x i - ax (RN A)‖ * ψ x ^ 2)
  have a := sum_le_sum fun j (h : j ∈ Iio i) => clo c s (relE (mem_Iio.1 h).ne) (lo9 H)
  --> a : ∑ i_1 < i, ∫ (x : Fin 24 → Space), ((GS 11 ‖x i - x i_1‖)⁻¹ + GS 12 ‖x i - x i_1‖ - gc 12) * ψ x ^ 2 ≤ ∑ i_1 < i, ∫ (x : Fin 24 → Space), 1 / ‖x i - x i_1‖ * ψ x ^ 2
  have b := sum_le_sum fun A h => mul_le_mul_of_nonneg_left (cup c s (relN i (ax (RN A))) (upl H (mem_range.1 h))) (ZNp A)
  --> b : ∑ i_1 ∈ range 4, ZN i_1 * ∫ (x : Fin 24 → Space), 1 / ‖x i - ax (RN i_1)‖ * ψ x ^ 2 ≤ ∑ i_1 ∈ range 4, ZN i_1 * ((∫ (x : Fin 24 → Space), (GS i_1 ‖x i - ax (RN i_1)‖ + gc i_1) * ψ x ^ 2) + 4 * gd i_1 * Ti i ψ)
  simp only [tk, sum_range_succ, sum_range_zero] at a b ⊢; linarith
def pH (p : ℕ) := ph (nB+p)
def oG (e k : ℕ) := lc (range nH) (gs e k) pH
def oN (e k : ℕ) := lc (range nH) (orb e k) pH
lemma pHL : ∀ p ∈ range nH, Lap (pH p) (pL (nB+p)) := fun p h => phL H (by simpa using h)
lemma pHb : ∀ p ∈ range nH, BI (pH p) := fun p h => (pHL H p h).g.b
lemma entH {p q} (a : p ∈ range nH) (b : q ∈ range nH) (W u) : HI (fun x => WW W x * (pH p x * pX u (nB+q) x)) (ent W 0 (nB+p) u (nB+q)) :=
  enti H (by simpa using a) (by simpa using b) W 0 u
lemma SHi (c d : ℕ → ℝ) : ∑ a ∈ range nH, c a * ∑ b ∈ range nH, SH a b * d b = ip (lc (range nH) c pH) (lc (range nH) d pH) := by
  rw [ipll (pHb H) (pHb H)]; simp only [mul_sum]; refine sum_congr rfl fun a p => sum_congr rfl fun b q => ?_
  --> a : ℕ;  p : a ∈ range nH;  b : ℕ;  q : b ∈ range nH
  --> ⊢ c a * (SH a b * d b) = c a * ip (pH a) (pH b) * d b
  rw [ip, (entH H p q 0 0).eq (by simp [WW,pX,pH]), SH]; /-> ⊢ c a * (ent 0 0 (nB + a) 0 (nB + b) * d b) = c a * ent 0 0 (nB + a) 0 (nB + b) * d b -/ ring
lemma oNo {e k l} (he : e < 2) (a : k < 13) (b : l < 13) : ip (oN e k) (oN e l) = if k = l then 1 else 0 := by
  have N (k) : gnm e k = ip (oG e k) (oG e k) := SHi H _ _
  have B (c) := BI.lc (pHb H) c
  --> B : ∀ (c : ℕ → ℝ), BI (lc (range nH) c pH)
  have O (k) : k < 13 → ∀ l < k, ip (oG e k) (oG e l) = 0 := by
    induction' k using Nat.strong_induction_on with k ih
    --> ih : ∀ m < k, m < 13 → ∀ l < m, ip (oG e m) (oG e l) = 0
    intro hk l hl
    --> b : l✝ < 13;  hk : k < 13;  hl : l < k
    let c (j) := ip (lc (range nH) (mo e k) pH) (oG e j) / ip (oG e j) (oG e j)
    have g (p) : gs e k p = mo e k p - ∑ j ∈ range k, c j * gs e j p := by rw [gs]; simp only [SHi H]; /-> ⊢ mo e k p - ∑ x ∈ range k, ip (lc (range nH) (mo e k) pH) (lc (range nH) (gs e x) pH) / ip (lc (range nH) (gs e x) pH) (lc (range nH) (gs e x) pH) * gs e x p = … -/ rfl
    have : oG e k = cb 1 (lc (range nH) (mo e k) pH) (-1) (lc (range k) c (oG e)) := by
      ext; simp only [oG,lc,g,cb,sub_mul,sum_sub_distrib,one_mul,neg_mul,← sub_eq_add_neg,mul_sum,sum_mul,mul_assoc,sum_neg_distrib]; /-> x✝ : Space  ⊢ ∑ x ∈ range nH, mo e k x * pH x x✝ - ∑ x ∈ range nH, ∑ x_1 ∈ range k, c x_1 * (gs e x_1 x * pH x x✝) = ∑ i ∈ range nH, mo e k i * pH i x✝ - ∑ x ∈ range k, ∑ i ∈ range nH, c x * (gs e x i * pH i x✝) -/ rw [sum_comm]
    have b (j) : BI (oG e j) := B _
    rw [this, cbl (B _) (.lc (fun j _ => b j) _) (b l), ipl (fun j _ => b j) (b l), sum_eq_single_of_mem l (mem_range.2 hl)]
    --> ⊢ 1 * ip (lc (range nH) (mo e k) pH) (oG e l) + -1 * (c l * ip (oG e l) (oG e l)) = 0
    · have := (fct H 15) e he l (by omega); rw [N] at this; simp only [c]; field_simp; /-> this : 0 < ip (oG e l) (oG e l)  ⊢ ip (lc (range nH) (mo e k) pH) (oG e l) * (1 + -1) = 0 -/ ring
    --> ⊢ ∀ b ∈ range k, b ≠ l → c b * ip (oG e b) (oG e l) = 0
    intro j m n; rw [mem_range] at m
    --> j : ℕ;  m : j < k;  n : j ≠ l  ⊢ c j * ip (oG e j) (oG e l) = 0
    rcases n.lt_or_gt with h|h
    --> h : j < l
    · rw [ipc, ih l hl (by omega) j h, mul_zero]
    --> h : l < j
    · rw [ih j m (by omega) l h, mul_zero]
  have : ip (oN e k) (oN e l) = ip (oG e k) (oG e l)/(√(gnm e k)*√(gnm e l)) := by simp only [oN,oG,ipll (pHb H) (pHb H),orb]; /-> ⊢ ∑ i ∈ range nH, ∑ j ∈ range nH, gs e k i / √(gnm e k) * ip (pH i) (pH j) * (gs e l j / √(gnm e l)) = (∑ i ∈ range nH, ∑ j ∈ range nH, gs e k i * ip (pH i) (pH j) * gs e l j) / (√(gnm e k) * √(gnm e l)) -/ sring
  rw [this]; rcases lt_trichotomy k l with h|rfl|h
  --> h : k < l  ⊢ ip (oG e k) (oG e l) / (√(gnm e k) * √(gnm e l)) = if k = l then 1 else 0
  · rw [ipc, O l b k h]; /-> ⊢ 0 / (√(gnm e k) * √(gnm e l)) = if k = l then 1 else 0 -/ simp [h.ne]
  --> b : k < 13;  this : ip (oN e k) (oN e k) = ip (oG e k) (oG e k) / (√(gnm e k) * √(gnm e k))
  --> ⊢ ip (oG e k) (oG e k) / (√(gnm e k) * √(gnm e k)) = if k = k then 1 else 0
  · have p := (fct H 15) e he k a; rw [mul_self_sqrt p.le, ← N]; /-> p : 0 < gnm e k  ⊢ gnm e k / gnm e k = if k = k then 1 else 0 -/ simp [p.ne']
  --> h : l < k  ⊢ ip (oG e k) (oG e l) / (√(gnm e k) * √(gnm e l)) = if k = l then 1 else 0
  · rw [O k a l h]; simp [h.ne']
omit H in
lemma S4s {ι} (s : Finset ι) (n) (f : ι → ℕ → ℕ → ℕ → ℕ → ℝ) : ∑ i ∈ s, S4 n (f i) = S4 n fun a b c d => ∑ i ∈ s, f i a b c d := by
  simp only [S4, sum_comm (s := s)]
lemma trial {e} (he : e < 2) {E} (h : eup e < E) : ∃ ψ : (Fin 24 → Space) → ℝ, GN ψ ∧ Pauli (12+e) ψ ∧ PureSpin (12+e) ψ ∧ (MU H E).E ψ < 0 := by
  let ix (k : Fin 24) := if k.val < 12+e then k.val else k.val-(12+e)
  let s : Fin 24 → Bool := s0 (12+e)
  have L (k) : Lap (oN e k) _ := .lc (pHL H) _
  --> L : ∀ (k : ℕ), Lap (oN e k) (lc (range nH) (orb e k) fun i => pL (nB + i))
  have O (k l) (h : s k = s l) : ip (oN e (ix k)) (oN e (ix l)) = if k = l then 1 else 0 := by
    simp only [s, s0, decide_eq_decide] at h
    --> h : ↑k < 12 + e ↔ ↑l < 12 + e
    rw [oNo H he]; refine if_congr ?_ rfl rfl
    --> ⊢ ix k = ix l ↔ k = l
    all_goals simp only [ix]; split_ifs <;> omega
  refine (MU H E).slater (n := 22) (f := fun k => oN e (ix k)) _ (fun _ => (L _).g) (fun k => ?_) (fun k h => ?_) O ?_
  --> k : Fin (22 + 2)  ⊢ ContDiff ℝ (↑⊤) (oN e (ix k))
  · unfold oN lc pH ph cg s3 mn gg
    --> ⊢ ContDiff ℝ ↑⊤ fun x => ∑ i ∈ range nH, orb e (ix k) i * ((x.ofLp 0 - 0) ^ pw (nB + i) 0 * rexp (-sa (shl (nB + i)) * (x.ofLp 0 - 0) ^ 2) * ((x.ofLp 1 - 0) ^ pw (nB + i) 1 * rexp (-sa (shl (nB + i)) * (x.ofLp 1 - 0) ^ 2)) * ((x.ofLp 2 - sc (shl (nB + i))) ^ pw (nB + i) 2 * rexp (-sa (shl (nB + i)) * (x.ofLp 2 - sc (shl (nB + i))) ^ 2)))
    have c (i : Fin 3) : ContDiff ℝ (⊤:ℕ∞) fun x : Space => x i := contDiff_euclidean.1 contDiff_id i
    fun_prop
  --> k : Fin (22 + 2);  h : s0 (12 + e) k = false  ⊢ ∃ l, s0 (12 + e) l = true ∧ oN e (ix l) = oN e (ix k)
  · simp [s0] at h
    --> h : 12 + e ≤ ↑k
    have : k.val-(12+e) < 12+e := by omega
    exact ⟨⟨k-(12+e), by omega⟩, by simpa [s0], by simp [ix,this,h.not_gt]⟩
  --> ⊢ ∑ k, ((MU H E).t * KE (oN e (ix k)) (oN e (ix k)) + ∫ (x : Space), (MU H E).U x * oN e (ix k) x ^ 2) + (∑ k, ∑ l, (I4 (rad (MU H E).V) (oN e (ix k)) (oN e (ix l)) (oN e (ix k)) (oN e (ix l)) - if s0 (12 + e) k = s0 (12 + e) l then I4 (rad (MU H E).V) (oN e (ix k)) (oN e (ix l)) (oN e (ix l)) (oN e (ix k)) else 0)) / 2 + (MU H E).C < 0
  have A (k) : (MU H E).t * KE (oN e (ix k)) (oN e (ix k)) + ∫ x, (MU H E).U x * oN e (ix k) x^2 =
      ∑ p ∈ range nH, ∑ q ∈ range nH, orb e (ix k) p * orb e (ix k) q * (tu * ent 0 0 (nB+p) 1 (nB+q) + ent 3 0 (nB+p) 0 (nB+q)) + 25 * gc 10 * 1 := by
    have l := L (ix k); have o := l.g.b.h l.g.b; rw [O k k rfl, if_pos rfl] at o
    --> l : Lap (oN e (ix k)) (lc (range nH) (orb e (ix k)) fun i => pL (nB + i))
    --> o : HI (fun x => oN e (ix k) x * oN e (ix k) x) 1
    rw [l.e _ l.g, ← (((l.g.b.h l.b).cm _).add ((MU H E).u.mi l.g.b.sq).hi).e]
    --> ⊢ ∫ (x : Space), (MU H E).t * (oN e (ix k) x * lc (range nH) (orb e (ix k)) (fun i => pL (nB + i)) x) + (MU H E).U x * oN e (ix k) x ^ 2 = …
    refine ((HI.sum _ fun p a => .sum _ fun q b => (((entH H a b 0 1).cm tu).add (entH H a b 3 0)).cm _).add (o.cm _)).eq fun x => ?_
    --> x : Space
    --> ⊢ … = ∑ i ∈ range nH, ∑ i_1 ∈ range nH, orb e (ix k) i * orb e (ix k) i_1 * (tu * (WW 0 x * (pH i x * pX 1 (nB + i_1) x)) + WW 3 x * (pH i x * pX 0 (nB + i_1) x)) + 25 * gc 10 * (oN e (ix k) x * oN e (ix k) x)
    have : (MU H E).U x = WW 3 x + 25 * gc 10 := by
      simp only [WW, mul_assoc, ← mul_sum, G3, ← GS.eq_1]; simp [MU,mkM,sum_range_succ,ZN]; /-> ⊢ gc 10 - GS 10 ‖x - ax (RN 3)‖ + (-(13 * (GS 10 ‖x - ax (RN 2)‖ - gc 10)) + (-(8 * (GS 10 ‖x - ax (RN 1)‖ - gc 10)) + -(3 * (GS 10 ‖x - ax (RN 0)‖ - gc 10)))) = -GS 10 ‖x - ax (RN 3)‖ + (-(13 * GS 10 ‖x - ax (RN 2)‖) + (-(8 * GS 10 ‖x - ax (RN 1)‖) + -(3 * GS 10 ‖x - ax (RN 0)‖))) + 25 * gc 10 -/ ring
    rw [this, add_mul, ← add_assoc, sq]; congr 1
    --> ⊢ … + WW 3 x * (oN e (ix k) x * oN e (ix k) x) = …
    simp only [oN, lc, sum_mul_sum, show (MU H E).t = tu from rfl, show WW 0 x = 1 from rfl, pX, pH, if_true, zero_ne_one, if_false]; /-> ⊢ tu * ∑ i ∈ range nH, ∑ j ∈ range nH, orb e (ix k) i * ph (nB + i) x * (orb e (ix k) j * pL (nB + j) x) + WW 3 x * ∑ i ∈ range nH, ∑ j ∈ range nH, orb e (ix k) i * ph (nB + i) x * (orb e (ix k) j * ph (nB + j) x) = ∑ x_1 ∈ range nH, ∑ x_2 ∈ range nH, orb e (ix k) x_1 * orb e (ix k) x_2 * (tu * (1 * (ph (nB + x_1) x * pL (nB + x_2) x)) + WW 3 x * (ph (nB + x_1) x * ph (nB + x_2) x)) -/ sring
  let R (p q r s) := eri 1 (nB+p) (nB+q) (nB+r) (nB+s)
  have B (a b c d) : I4 (rad (MU H E).V) (oN e a) (oN e b) (oN e c) (oN e d) =
      S4 nH (fun p q r s => orb e a p * orb e b q * orb e c r * orb e d s * R p q r s) + gc 2 * (ip (oN e a) (oN e c) * ip (oN e b) (oN e d)) := by
    refine ((HI.sum (range nH) fun p hp => .sum (range nH) fun q hq => .sum (range nH) fun r hr => .sum (range nH) fun s hs =>
      (erii H (b := 1) one_lt_two (mem_range.1 hp) (mem_range.1 hq) (mem_range.1 hr) (mem_range.1 hs)).cm (orb e a p * orb e b q * orb e c r * orb e d s)).add
      ((((L a).g.b.h (L c).g.b).ten ((L b).g.b.h (L d).g.b)).cm _)).eq fun z => ?_
    --> z : Space × Space
    --> ⊢ rad (MU H E).V z * (t2 (oN e a) (oN e b) z * t2 (oN e c) (oN e d) z) = ∑ i ∈ range nH, ∑ i_1 ∈ range nH, ∑ i_2 ∈ range nH, ∑ i_3 ∈ range nH, orb e a i * orb e b i_1 * orb e c i_2 * orb e d i_3 * (rad (GS (lst 1)) z * (t2 (ph (bsel 1 i)) (ph (bsel 1 i_1)) z * t2 (ph (bsel 1 i_2)) (ph (bsel 1 i_3)) z)) + gc 2 * (oN e a z.1 * oN e c z.1 * (oN e b z.2 * oN e d z.2))
    simp only [rad, MU, mkM, t2]; rw [add_mul]; congr 1; swap; /-> ⊢ gc 2 * (oN e a z.1 * oN e b z.2 * (oN e c z.1 * oN e d z.2)) = … -/ ring
    --> ⊢ GS 2 ‖z.1 - z.2‖ * (oN e a z.1 * oN e b z.2 * (oN e c z.1 * oN e d z.2)) = ∑ i ∈ range nH, ∑ i_1 ∈ range nH, ∑ i_2 ∈ range nH, ∑ i_3 ∈ range nH, … * (GS (lst 1) ‖z.1 - z.2‖ * (ph (bsel 1 i) z.1 * ph (bsel 1 i_1) z.2 * (ph (bsel 1 i_2) z.1 * ph (bsel 1 i_3) z.2)))
    simp only [oN, lc, sum_mul_sum (range nH) (range nH) (fun i => orb e _ i * _)]
    --> ⊢ GS 2 ‖z.1 - z.2‖ * ((∑ i ∈ range nH, ∑ j ∈ range nH, orb e a i * pH i z.1 * (orb e b j * pH j z.2)) * ∑ i ∈ range nH, ∑ j ∈ range nH, orb e c i * pH i z.1 * (orb e d j * pH j z.2)) = …
    simp only [sum_mul]; simp only [lst, bsel, one_ne_zero, if_false, pH]; sring
  have S (g : Bool → ℕ → ℝ) : ∑ k, g (s k) (ix k) = ∑ k ∈ range (12+e), g true k + ∑ k ∈ range (12-e), g false k := by
    simp only [s,s0,ix]
    --> ⊢ ∑ x, g (decide (↑x < 12 + e)) (if ↑x < 12 + e then ↑x else ↑x - (12 + e)) = …
    rw [← sum_range fun k => g (decide (k < 12+e)) (if k < 12+e then k else k-(12+e)), show 24 = 12+e+(12-e) by omega, sum_range_add]
    --> ⊢ ∑ x ∈ range (12 + e), g (decide (x < 12 + e)) (if x < 12 + e then x else x - (12 + e)) + ∑ x ∈ range (12 - e), g (decide (12 + e + x < 12 + e)) (if 12 + e + x < 12 + e then 12 + e + x else 12 + e + x - (12 + e)) = …
    congr 1 <;> refine sum_congr rfl fun k h => ?_ <;> simp [mem_range.1 h]
  have D (p q) : ∑ k, orb e (ix k) p * orb e (ix k) q = dt e p q := S fun _ k => orb e k p * orb e k q
  let w (k l p q r t) := orb e (ix k) p * orb e (ix k) r * (orb e (ix l) q * orb e (ix l) t) - if s k = s l then orb e (ix k) p * orb e (ix k) t * (orb e (ix l) q * orb e (ix l) r) else 0
  have W (p q r t) : ∑ k, ∑ l, w k l p q r t = dt e p r * dt e q t - dm e 0 p t * dm e 0 q r - dm e 1 p t * dm e 1 q r := by
    simp only [w, sum_sub_distrib, ← sum_mul_sum, D]
    --> ⊢ (dt e p r * dt e q t - ∑ x, ∑ x_1, if s x = s x_1 then orb e (ix x) p * orb e (ix x) t * (orb e (ix x_1) q * orb e (ix x_1) r) else 0) = …
    rw [S fun a k => ∑ l, if a = s l then orb e k p * orb e k t * (orb e (ix l) q * orb e (ix l) r) else 0]
    --> ⊢ dt e p r * dt e q t - ((∑ k ∈ range (12 + e), ∑ l, if true = s l then orb e k p * orb e k t * (orb e (ix l) q * orb e (ix l) r) else 0) + ∑ k ∈ range (12 - e), ∑ l, if false = s l then orb e k p * orb e k t * (orb e (ix l) q * orb e (ix l) r) else 0) = …
    simp only [fun a k => S fun b l => if a = b then orb e k p * orb e k t * (orb e l q * orb e l r) else 0]
    simp [dm, sum_mul_sum, sub_sub]
  have C (k l) : I4 (rad (MU H E).V) (oN e (ix k)) (oN e (ix l)) (oN e (ix k)) (oN e (ix l)) - (if s k = s l then I4 (rad (MU H E).V) (oN e (ix k)) (oN e (ix l)) (oN e (ix l)) (oN e (ix k)) else 0)
      = S4 nH (fun p q r t => w k l p q r t * R p q r t) + (gc 2 - if k = l then gc 2 else 0) := by
    simp only [B, O _ _ rfl, w, if_true]
    by_cases z : s k = s l
    --> z : s k = s l  ⊢ (long)
    · simp only [z, if_true, O k l z, O l k z.symm]; rw [add_sub_add_comm]; congr 1; (unfold S4; sring); simp only [eq_comm (a := l)]; /-> ⊢ gc 2 * (1 * 1) - gc 2 * ((if k = l then 1 else 0) * if k = l then 1 else 0) = gc 2 - if k = l then gc 2 else 0 -/ split_ifs <;> ring
    --> z : ¬s k = s l  ⊢ (long)
    · simp only [z, if_false, show k ≠ l from fun h => z (h ▸ rfl), sub_zero, mul_one]; congr 1; unfold S4; /-> ⊢ ∑ a ∈ range nH, ∑ b ∈ range nH, ∑ c ∈ range nH, ∑ d ∈ range nH, (fun p q r s => orb e (ix k) p * orb e (ix l) q * orb e (ix k) r * orb e (ix l) s * R p q r s) a b c d = ∑ a ∈ range nH, ∑ b ∈ range nH, ∑ c ∈ range nH, ∑ d ∈ range nH, (fun p q r t => orb e (ix k) p * orb e (ix k) r * (orb e (ix l) q * orb e (ix l) t) * R p q r t) a b c d -/ sring
  have F (p q) : hf2 e p q = ∑ r ∈ range nH, ∑ t ∈ range nH, (dt e p r * dt e q t - dm e 0 p t * dm e 0 q r - dm e 1 p t * dm e 1 q r) * R p q r t := by
    unfold hf2; scg; split_ifs with z; rfl; /-> x✝² : x✝³ ∈ range nH;  x✝ : x✝¹ ∈ range nH;  z : ¬cl (nB + p) (nB + q) = cl (nB + x✝³) (nB + x✝¹)  ⊢ 0 = (dt e p x✝³ * dt e q x✝¹ - dm e 0 p x✝¹ * dm e 0 q x✝³ - dm e 1 p x✝¹ * dm e 1 q x✝³) * R p q x✝³ x✝¹ -/ simp [R,eri,z]
  rw [eup, trisum _ _ fun p _ q _ => by rw [F,F,sum_comm]; scg; simp only [R]; rw [eris]; ring] at h
  --> h : enuc + 600 * gc 10 + 276 * gc 2 + ∑ p ∈ range nH, ∑ q ∈ range nH, dt e p q * (tu * ent 0 0 (nB + p) 1 (nB + q) + ent 3 0 (nB + p) 0 (nB + q)) + (∑ i ∈ range nH, ∑ j ∈ range nH, hf2 e i j) / 2 < E
  simp only [s] at C
  --> C : ∀ (k l : Fin 24), (… - if s0 (12 + e) k = s0 (12 + e) l then … else 0) = …
  simp only [A, C, sum_add_distrib, S4s, ← sum_mul _ _ (R _ _ _ _), W]
  --> ⊢ ∑ x, ∑ p ∈ range nH, ∑ q ∈ range nH, orb e (ix x) p * orb e (ix x) q * (tu * ent 0 0 (nB + p) 1 (nB + q) + ent 3 0 (nB + p) 0 (nB + q)) + ∑ x, 25 * gc 10 * 1 + ((S4 nH fun a b c d => (dt e a c * dt e b d - dm e 0 a d * dm e 0 b c - dm e 1 a d * dm e 1 b c) * R a b c d) + ∑ x, ∑ x_1, (gc 2 - if x = x_1 then gc 2 else 0)) / 2 + (MU H E).C < 0
  simp only [sum_comm (s := (univ : Finset (Fin 24))) (t := range nH), ← sum_mul _ _ (_ + _), D, S4, ← F]
  --> ⊢ ∑ x ∈ range nH, ∑ x_1 ∈ range nH, dt e x x_1 * (tu * ent 0 0 (nB + x) 1 (nB + x_1) + ent 3 0 (nB + x) 0 (nB + x_1)) + ∑ x, 25 * gc 10 * 1 + (∑ x ∈ range nH, ∑ x_1 ∈ range nH, hf2 e x x_1 + …) / 2 + (MU H E).C < 0
  simp [MU, mkM]; /-> ⊢ … + 24 * (25 * gc 10) + (… + (24 * (24 * gc 2) - 24 * gc 2)) / 2 + (enuc - E) < 0 -/ linarith
lemma ground {e} (he : e < 2) : elow ≤ ((molecule 24 (12+e) nuclei).restrict (PureSpin (12+e))).groundEnergy ∧ ((molecule 24 (12+e) nuclei).restrict (PureSpin (12+e))).groundEnergy ≤ eup e := by
  have X {E} (h : eup e < E) : ∃ ψ, ((molecule 24 (12+e) nuclei).restrict (PureSpin (12+e))).IsState ψ ∧ ((molecule 24 (12+e) nuclei).restrict (PureSpin (12+e))).energy ψ < E := by
    obtain ⟨ψ,g,p,q,l⟩ := trial H he h
    --> ψ : (Fin 24 → Space) → ℝ;  g : GN ψ;  p : Pauli (12 + e) ψ;  q : PureSpin (12 + e) ψ
    --> l : (MU H E).E ψ < 0
    obtain ⟨w,y,c,s,o,l⟩ := Md.cut _ g l
    --> w : (Fin 24 → Space) → ℝ;  y : ∀ (σ : Equiv.Perm (Fin 24)) (x : Fin 24 → Space), w (x ∘ ⇑σ) = w x
    --> c : ContDiff ℝ ↑⊤ fun x => w x * ψ x;  s : HasCompactSupport fun x => w x * ψ x
    --> o : ∫ (x : Fin 24 → Space), (w x * ψ x) ^ 2 = 1;  l : ((MU H E).E fun x => w x * ψ x) < 0
    refine ⟨_, ⟨c,s,⟨fun i j a b x => by simp only [y, p i j a b, mul_neg], fun j a x => by simp only [y, ← mul_sum, ← q j a x]⟩,o⟩, ?_⟩
    --> ⊢ (((molecule 24 (12 + e) nuclei).restrict (PureSpin (12 + e))).energy fun x => w x * ψ x) < E
    rw [MU, mkE c s o] at l; rw [trueE c s o]
    --> l : (rawE tu (fun r => GS 2 r + gc 2) (fun x r => GS 10 r - gc 10) fun x => w x * ψ x) + (enuc - E) * 1 < 0
    --> ⊢ (rawE (1 / 2) (fun x => 1 / x) (fun x r => 1 / r) fun x => w x * ψ x) + enuc * 1 < E
    clear o; generalize (fun x => w x * ψ x) = f at *
    --> f : (Fin 24 → Space) → ℝ;  c : ContDiff ℝ (↑⊤) f;  s : HasCompactSupport f
    --> l : rawE tu (fun r => GS 2 r + gc 2) (fun x r => GS 10 r - gc 10) f + (enuc - E) * 1 < 0
    --> ⊢ rawE (1 / 2) (fun x => 1 / x) (fun x r => 1 / r) f + enuc * 1 < E
    suffices rawE (1/2) (1/·) (fun _ r => 1/r) f ≤ rawE tu (fun r => GS 2 r + gc 2) (fun _ r => GS 10 r - gc 10) f by linarith
    --> ⊢ … ≤ rawE tu (fun r => GS 2 r + gc 2) (fun x r => GS 10 r - gc 10) f
    refine sum_le_sum fun i _ => ?_
    --> i : Fin 24;  x✝ : i ∈ univ
    --> ⊢ 1 / 2 * Ti i f + ((∑ j < i, ∫ (x : Fin 24 → Space), (fun x => 1 / x) ‖x i - x j‖ * f x ^ 2) - ∑ A ∈ range 4, ZN A * ∫ (x : Fin 24 → Space), (fun x r => 1 / r) A ‖x i - ax (RN A)‖ * f x ^ 2) ≤ tu * Ti i f + ((∑ j < i, ∫ (x : Fin 24 → Space), (fun r => GS 2 r + gc 2) ‖x i - x j‖ * f x ^ 2) - ∑ A ∈ range 4, ZN A * ∫ (x : Fin 24 → Space), (fun x r => GS 10 r - gc 10) A ‖x i - ax (RN A)‖ * f x ^ 2)
    have u := upl H (l := 2) (by omega)
    --> u : Up' (fun r => GS 2 r + gc 2) (gd 2)
    have a := sum_le_sum fun j (h : j ∈ Iio i) => cup c s (relE (mem_Iio.1 h).ne) u
    --> a : ∑ i_1 < i, ∫ (x : Fin 24 → Space), 1 / ‖x i - x i_1‖ * f x ^ 2 ≤ ∑ i_1 < i, ((∫ (x : Fin 24 → Space), (GS 2 ‖x i - x i_1‖ + gc 2) * f x ^ 2) + 4 * gd 2 * Ti i f)
    have b := sum_le_sum (s := range 4) fun A h => mul_le_mul_of_nonneg_left (clo c s (relN i (ax (RN A))) (lo7 H)) (ZNp A)
    --> b : ∑ i_1 ∈ range 4, ZN i_1 * ∫ (x : Fin 24 → Space), (GS 10 ‖x i - ax (RN i_1)‖ - gc 10) * f x ^ 2 ≤ ∑ i_1 ∈ range 4, ZN i_1 * ∫ (x : Fin 24 → Space), 1 / ‖x i - ax (RN i_1)‖ * f x ^ 2
    have t := mul_le_mul_of_nonneg_right (show (i.val:ℝ) ≤ 24 by exact_mod_cast i.2.le) (mul_nonneg u.2.1 (((GN.cs c s).ti i).pos fun _ => by positivity))
    --> t : ↑↑i * (gd 2 * Ti i f) ≤ 24 * (gd 2 * Ti i f)
    rw [sum_add_distrib, sum_const, Fin.card_Iio, nsmul_eq_mul] at a
    --> a : … ≤ (∑ x < i, ∫ (x_1 : Fin 24 → Space), (GS 2 ‖x_1 i - x_1 x‖ + gc 2) * f x_1 ^ 2) + ↑↑i * (4 * gd 2 * Ti i f)
    simp only [tu] at a b ⊢; /-> ⊢ 1 / 2 * Ti i f + ((∑ x < i, ∫ (x_1 : Fin 24 → Space), 1 / ‖x_1 i - x_1 x‖ * f x_1 ^ 2) - ∑ x ∈ range 4, ZN x * ∫ (x_1 : Fin 24 → Space), 1 / ‖x_1 i - ax (RN x)‖ * f x_1 ^ 2) ≤ (1 / 2 + 96 * gd 2) * Ti i f + ((∑ x < i, ∫ (x_1 : Fin 24 → Space), (GS 2 ‖x_1 i - x_1 x‖ + gc 2) * f x_1 ^ 2) - ∑ x ∈ range 4, ZN x * ∫ (x_1 : Fin 24 → Space), (GS 10 ‖x_1 i - ax (RN x)‖ - gc 10) * f x_1 ^ 2) -/ linarith
  obtain ⟨ψ,p,_⟩ := X (lt_add_one _)
  --> ψ : (Fin 24 → Space) → ℝ;  p : ((molecule 24 (12 + e) nuclei).restrict (PureSpin (12 + e))).IsState ψ
  --> right✝ : ((molecule 24 (12 + e) nuclei).restrict (PureSpin (12 + e))).energy ψ < eup e + 1
  refine ⟨le_csInf ⟨_,ψ,p,rfl⟩ (lower H _ _), le_of_forall_gt fun E h => ?_⟩
  --> E : ℝ;  h : eup e < E
  --> ⊢ ((molecule 24 (12 + e) nuclei).restrict (PureSpin (12 + e))).groundEnergy < E
  obtain ⟨ψ,p,l⟩ := X h
  --> p✝ : ((molecule 24 (12 + e) nuclei).restrict (PureSpin (12 + e))).IsState ψ✝
  --> right✝ : ((molecule 24 (12 + e) nuclei).restrict (PureSpin (12 + e))).energy ψ✝ < eup e + 1
  --> l : ((molecule 24 (12 + e) nuclei).restrict (PureSpin (12 + e))).energy ψ < E
  exact lt_of_le_of_lt (csInf_le ⟨_, lower H _ _⟩ ⟨ψ,p,rfl⟩) l
lemma gapb : elow - eS ≤ quantity ∧ quantity ≤ eT - elow :=
  ⟨sub_le_sub (ground H one_lt_two).1 (ground H two_pos).2, sub_le_sub (ground H one_lt_two).2 (ground H two_pos).1⟩
end Numerics
end
theorem main : Facts → Claim (-7.005) ∧ ¬Claim (7.159) := by
  intro H
  --> H : Facts
  have g := Numerics.gapb H
  --> g : Numerics.elow - Numerics.eS ≤ quantity ∧ quantity ≤ Numerics.eT - Numerics.elow
  have f := fct H 20
  --> f : Numerics.eS - Numerics.elow < 7.005 ∧ Numerics.eT - Numerics.elow < 7.159
  unfold Claim
  --> ⊢ -7.005 ≤ quantity ∧ ¬7.159 ≤ quantity
  exact ⟨by linarith [g.1, f.1], not_le.2 (by linarith [g.2, f.2])⟩
```
